# CHBeN⁺: fourth level: bounds proved in Lean

## Problem

I want rigorous lower and upper bounds on the fourth lowest energy level, in hartree, of the cluster CHBeN⁺ with one Be–H bond stretched to about 1.3 times its length, among states with the symmetry ⁴Σ⁺ (total spin 3/2, orbital angular momentum 0 about the axis, even under reflection in a plane that contains the axis). Each multiplet counts as one level. The Hamiltonian is the nonrelativistic Coulomb one, with fixed point nuclei, and the energy includes their repulsion. The Lean file below gives their positions in bohr.

## Result

The exact value is between -108.9581 and -107.1896. The bounds differ by 1.6% of the size of the lower one.

## The claim in Lean 4

```lean
import Mathlib

open MeasureTheory

abbrev Space := EuclideanSpace ℝ (Fin 3)

/-- `N` quantum particles: their masses, their potential energy, and a condition on their wave function. -/
structure Particles (N : ℕ) where
  mass : Fin N → ℝ
  potential : (Fin N → Space) → ℝ
  Allowed : ((Fin N → Space) → ℝ) → Prop

def Particles.IsState {N : ℕ} (S : Particles N) (ψ : (Fin N → Space) → ℝ) : Prop :=
  ContDiff ℝ (⊤ : ℕ∞) ψ ∧ HasCompactSupport ψ ∧ S.Allowed ψ ∧ ∫ x, ψ x ^ 2 = 1

noncomputable def kinetic {N : ℕ} (mass : Fin N → ℝ) (ψ : (Fin N → Space) → ℝ)
    (x : Fin N → Space) : ℝ :=
  ∑ i, ∑ k, fderiv ℝ ψ x (Pi.single i (EuclideanSpace.single k 1)) ^ 2 / (2 * mass i)

noncomputable def Particles.energy {N : ℕ} (S : Particles N) (ψ : (Fin N → Space) → ℝ) : ℝ :=
  ∫ x, (kinetic S.mass ψ x + S.potential x * ψ x ^ 2)

noncomputable def Particles.groundEnergy {N : ℕ} (S : Particles N) : ℝ :=
  sInf (S.energy '' {ψ | S.IsState ψ})

/-- The Pauli principle for electrons, of which the first `up` have spin up and the rest spin down. -/
def Pauli {N : ℕ} (up : ℕ) (ψ : (Fin N → Space) → ℝ) : Prop :=
  ∀ i j : Fin N, i ≠ j → (i.val < up ↔ j.val < up) → ∀ x, ψ (x ∘ Equiv.swap i j) = -ψ x

/-- The Coulomb energy of electrons at `x`, among nuclei given as (charge, position). -/
noncomputable def coulomb {N : ℕ} (nuclei : List (ℝ × Space)) (x : Fin N → Space) : ℝ :=
  ∑ i, ((∑ j ∈ Finset.Iio i, 1 / ‖x i - x j‖) - (nuclei.map fun n => n.1 / ‖x i - n.2‖).sum)

/-- The Coulomb repulsion of the nuclei, with each pair counted once. -/
noncomputable def nuclearRepulsion : List (ℝ × Space) → ℝ
  | [] => 0
  | n :: rest => (rest.map fun m => n.1 * m.1 / ‖n.2 - m.2‖).sum + nuclearRepulsion rest

/-- `N` electrons, `up` of them with spin up, among fixed nuclei. -/
noncomputable def molecule (N up : ℕ) (nuclei : List (ℝ × Space)) : Particles N where
  mass _ := 1
  potential x := coulomb nuclei x + nuclearRepulsion nuclei
  Allowed := Pauli up

/-- The same particles, with a further condition on their wave function. -/
def Particles.restrict {N : ℕ} (S : Particles N) (P : ((Fin N → Space) → ℝ) → Prop) : Particles N :=
  { S with Allowed := fun ψ => S.Allowed ψ ∧ P ψ }

/-- The same particles, with `V` added to their potential energy. -/
def Particles.perturb {N : ℕ} (S : Particles N) (V : (Fin N → Space) → ℝ) : Particles N :=
  { S with potential := fun x => S.potential x + V x }

/-- The energy levels, by the min-max principle. They are counted from 0, with multiplicity. -/
noncomputable def Particles.level {N : ℕ} (S : Particles N) (k : ℕ) : ℝ :=
  sInf {E | ∃ ψ : Fin (k + 1) → (Fin N → Space) → ℝ, ∀ c : Fin (k + 1) → ℝ, ∑ a, c a ^ 2 = 1 →
    S.IsState (∑ a, c a • ψ a) ∧ S.energy (∑ a, c a • ψ a) ≤ E}

noncomputable def mean {N : ℕ} (f ψ : (Fin N → Space) → ℝ) : ℝ :=
  ∫ x, f x * ψ x ^ 2

/-- The value of `A` in the ground state, or its least value if there are several: the lower limit of
`A ψ` as the energy of `ψ` tends to the lowest. -/
noncomputable def Particles.groundValue {N : ℕ} (S : Particles N) (A : ((Fin N → Space) → ℝ) → ℝ) : ℝ :=
  sSup {a | ∃ ε > 0, ∀ ψ, S.IsState ψ → S.energy ψ ≤ S.groundEnergy + ε → a ≤ A ψ}

/-- Fock's condition that the spin can't be raised. With `Pauli up`, it makes the total spin exactly `up - N / 2`. -/
def PureSpin {N : ℕ} (up : ℕ) (ψ : (Fin N → Space) → ℝ) : Prop :=
  ∀ j : Fin N, up ≤ j.val → ∀ x, ψ x = ∑ i : Fin N with i.val < up, ψ (x ∘ Equiv.swap i j)

/-- Applying `g` to all the positions at once multiplies `ψ` by `s`. -/
def HasSign {N : ℕ} (g : Space → Space) (s : ℝ) (ψ : (Fin N → Space) → ℝ) : Prop :=
  ∀ x, ψ (g ∘ x) = s * ψ x

noncomputable def rotateAboutZ (θ : ℝ) (r : Space) : Space :=
  !₂[Real.cos θ * r 0 - Real.sin θ * r 1, Real.sin θ * r 0 + Real.cos θ * r 1, r 2]

/-- `ψ` combines only the total orbital angular momenta `m` and `-m` about the z axis. -/
def HasAxialMomentum {N : ℕ} (m : ℕ) (ψ : (Fin N → Space) → ℝ) : Prop :=
  ∀ θ x, ψ (rotateAboutZ θ ∘ x) + ψ (rotateAboutZ (-θ) ∘ x) = 2 * Real.cos (m * θ) * ψ x

noncomputable def nuclei : List (ℝ × Space) :=
  [(7, !₂[0, 0, -0.303]), (6, !₂[0, 0, -2.49]), (4, !₂[0, 0, 2.753]),
   (1, !₂[0, 0, 6.057])]

noncomputable def states : Particles 17 :=
  (molecule 17 10 nuclei).restrict fun ψ =>
    PureSpin 10 ψ ∧
    HasAxialMomentum 0 ψ ∧
    HasSign (fun r => !₂[r 0, -r 1, r 2]) 1 ψ

noncomputable def quantity : ℝ :=
  states.level 3

def Claim (bound : ℝ) : Prop :=
  bound ≤ quantity
```

## Numerical facts

These assertions were checked in ball arithmetic. The proof assumes them, as the proposition `Facts` about exact real numbers, with their definitions in the namespace `Numerics`. A body of `...` stands for an array in the certificate.

```python
# Left out here: 87 repetitive lines, which define qm_gauss_derivative, qm_gauss_coefficient, qm_boys_down, qm_hermite_coulomb, qm_expansion, qm_product, qm_overlap, qm_slopes, qm_triple, qm_cell, qm_below_gaussian, qm_below_shell and more.

def am(k: Nat) -> Nat:
    return (k - 8) + (8 - k)
def dl(i: Nat, j: Nat) -> Real:
    return 1 if i == j else 0
def cen(a: Real, A: Real, b: Real, B: Real) -> Real:
    return (a * A + b * B) / (a + b)
def kab(a: Real, A: Real, b: Real, B: Real) -> Real:
    return exp(-(a * b / (a + b)) * (A - B) ** 2)
def pref(a: Nat, c: Nat, d: Nat, p: Real, q: Real, t: Real) -> Real:
    u = 1 / (q + t)
    v = 1 / (p + q * t * u)
    return pi ** 3 * sqrt(u * v) * sum(choose(c, j) * choose(d, j) * factorial(j) * u ** (j + 1) * (t * u) ** ((c - j) + (d - j)) * factorial(a + (c - j)) * v ** (a + (c - j) + 1) for j in range(c + 1))
def expo(p: Real, q: Real, t: Real) -> Real:
    return -(p * q * t / (p * q + t * (p + q)))
def nrm(m: Nat, p: Real) -> Real:
    return factorial(m) * pi * sqrt(pi / p) / p ** (m + 1)
def mq(m: Nat, p: Real, d: Real) -> Real:
    return (m + 3 / 2) / p + d ** 2
def mqq(m: Nat, p: Real, d: Real, e: Real) -> Real:
    return mq(m, p, d) * mq(m, p, e) + (m + 3 / 2) / p ** 2 + 2 * d * e / p
def iV(m: Nat, p: Real, P: Real, t: Real, C: Real) -> Real:
    return kab(p, P, t, C) * nrm(m, p + t)
def iT(m: Nat, a: Real, A: Real, p: Real, P: Real, t: Real, C: Real) -> Real:
    return iV(m, p, P, t, C) * (a * (2 * real(m) + 3) - 2 * a ** 2 * mq(m, p + t, cen(p, P, t, C) - A))
def iTT(m: Nat, a: Real, A: Real, b: Real, B: Real) -> Real:
    p = a + b
    d = cen(a, A, b, B) - A
    e = cen(a, A, b, B) - B
    n = 2 * real(m) + 3
    return nrm(m, p) * a * b * (n * n - 2 * n * (a * mq(m, p, d) + b * mq(m, p, e)) + 4 * a * b * mqq(m, p, d, e))

def msh(i: Nat) -> Real:
    return 0 if i == 0 or i == 3600 else exp(real(i) / 100 - 23)
def bel(c: Real, t: Real, r: Real, R: Real, k: Nat) -> Real:
    return (c if k == 0 else 0) if t == 0 else qm_below_gaussian(c, t, 8, r, R, k)
def ZZ(a: Nat) -> Real:
    return real(7) if a == 0 else real(6) if a == 1 else real(4) if a == 2 else real(1)
def RR(a: Nat) -> Real:
    return -0.303 if a == 0 else -2.49 if a == 1 else 2.753 if a == 2 else 6.057
def gn() -> Nat: ...
def gc(ia: Nat) -> Real: ...
def gtd(ia: Nat) -> Real: ...
def gP(a: Nat, r: Real, R: Real, k: Nat) -> Real:
    return qm_below_poles(0, 1, 8, r, R, k) + sum(bel(-gc(j), abs(gtd(j)), r, R, k) for j in range(gn()))
assert all(0 <= gP(a, msh(i), msh(i + 1), 0) + sum(min(0, gP(a, msh(i), msh(i + 1), k + 1)) for k in range(8)) for a in range(1) for i in range(3600))
NRep = 42 / 2.187 + 28 / 3.056 + 7 / 6.36 + 24 / 5.243 + 6 / 8.547 + 4 / 3.304

def vn(ia: Nat) -> Nat: ...
def vc(ia: Nat, ib: Nat) -> Real: ...
def vtd(ia: Nat, ib: Nat) -> Real: ...
def th(ia: Nat) -> Real: ...
def rn() -> Nat: ...
def rm(ia: Nat) -> Real: ...
def rg(ia: Nat, ib: Nat, ic: Nat) -> Real: ...
def cnt(ia: Nat) -> Nat: ...
def vt(a: Nat, j: Nat) -> Real:
    return abs(vtd(a, j))
@table(4, rn() + 1, 50)
def ve(a: Nat, i: Nat, j: Nat) -> Real:
    return vc(a, j) * exp(-vt(a, j) * rm(i) ** 2)
@table(4, rn())
def vl(a: Nat, i: Nat) -> Real:
    return sum(min(ve(a, i, j), ve(a, i + 1, j)) for j in range(vn(a)))
def gl(a: Nat, l: Nat, i: Nat) -> Real:
    return 1000 if rg(a, l, i) < -400 else rg(a, l, i)
def gsl(a: Nat, l: Nat, i: Nat) -> Real:
    return (rg(a, l, i + 1) - gl(a, l, i)) / (rm(i + 1) - rm(i))
assert rm(0) == 0
assert all(0 <= rm(i) and rm(i) < rm(i + 1) for i in range(rn()))
assert all(th(a) / 2 * (max(gl(a, l, i) ** 2 + gl(a, l, i), rg(a, l, i + 1) ** 2 + rg(a, l, i + 1)) + max(rm(i) * gsl(a, l, i), rm(i + 1) * gsl(a, l, i)) - real(l) * (real(l) + 1)) <= min(rm(i) ** 2 * vl(a, i), rm(i + 1) ** 2 * vl(a, i)) for a in range(4) for l in range(8) for i in range(rn()))
assert all(0 <= gl(a, l, rn()) for a in range(4) for l in range(8))
assert all(0 < th(a) and 0 <= sum(vc(a, j) if vt(a, j) == 0 else min(0, ve(a, rn(), j)) for j in range(vn(a))) for a in range(4))
assert all(0 <= rg(a, 7, i + 1) + 400 for a in range(4) for i in range(rn()))
assert all(sum((2 * l + 1) * sum(1 if rg(a, l, i + 1) < -400 else 0 for i in range(rn())) for l in range(7)) <= cnt(a) for a in range(4))

def lM() -> Nat: ...
def lnP() -> Nat: ...
def lnR() -> Nat: ...
def lnt() -> Nat: ...
def lpad(ia: Nat) -> Real: ...
def lpc(ia: Nat) -> Real: ...
def lpm(ia: Nat) -> Nat: ...
def lro(ia: Nat) -> Nat: ...
def lrn(ia: Nat) -> Nat: ...
def lrm(ia: Nat) -> Nat: ...
def lC(ia: Nat, ib: Nat) -> Real: ...
def lok(ia: Nat) -> Nat: ...
def lrad(ia: Nat) -> Nat: ...
def lbd(ia: Nat) -> Nat: ...
def ltd(ia: Nat) -> Real: ...
def lw(ia: Nat) -> Real: ...
@table(lnP())
def lpa(i: Nat) -> Real:
    return max(lpad(i), 1 / 1024)

def ln0(ia: Nat) -> Nat: ...
def ln1(ia: Nat) -> Nat: ...
def ln2(ia: Nat) -> Nat: ...
def lnc(ia: Nat) -> Nat: ...
def la0(ia: Nat, ib: Nat) -> Nat: ...
def lb0(ia: Nat, ib: Nat) -> Nat: ...
def la1(ia: Nat, ib: Nat) -> Nat: ...
def lb1(ia: Nat, ib: Nat) -> Nat: ...
def la2(ia: Nat, ib: Nat) -> Nat: ...
def lb2(ia: Nat, ib: Nat) -> Nat: ...
def lid0(ia: Nat, ib: Nat, ic: Nat) -> Nat: ...
def lid1(ia: Nat, ib: Nat, ic: Nat) -> Nat: ...
def lid2(ia: Nat, ib: Nat, ic: Nat) -> Nat: ...
def lec(ia: Nat, ib: Nat) -> Nat: ...
def lcn(ia: Nat, ib: Nat) -> Nat: ...
def lce(ia: Nat, ib: Nat) -> Real: ...
def lmx() -> Nat: ...
def lt(j: Nat) -> Real:
    return abs(ltd(j))
def lb(p: Nat) -> Nat:
    return lbd(p) if p < lM() else p
def lnct(d: Nat) -> Nat:
    return (lnc(d) + 1) * lnt()
def lXf(d: Nat, u: Nat, v: Nat) -> Real:
    return lw(v % lnt()) * pref(lcn(d, u) + d, lcn(d, v // lnt()), lcn(d, v // lnt()) + d, lce(d, u), lce(d, v // lnt()), lt(v % lnt())) if v // lnt() <= u else expo(lce(d, v // lnt() - 1), lce(d, u), lt(v % lnt()))
@table(lnc(0), lnct(0))
def lXt0(u: Nat, v: Nat) -> Real:
    return lXf(0, u, v)
@table(lnc(1), lnct(1))
def lXt1(u: Nat, v: Nat) -> Real:
    return lXf(1, u, v)
@table(lnc(2), lnct(2))
def lXt2(u: Nat, v: Nat) -> Real:
    return lXf(2, u, v)
@table(lnc(3), lnct(3))
def lXt3(u: Nat, v: Nat) -> Real:
    return lXf(3, u, v)
@table(lnc(4), lnct(4))
def lXt4(u: Nat, v: Nat) -> Real:
    return lXf(4, u, v)
@table(lnc(5), lnct(5))
def lXt5(u: Nat, v: Nat) -> Real:
    return lXf(5, u, v)
@table(lnc(6), lnct(6))
def lXt6(u: Nat, v: Nat) -> Real:
    return lXf(6, u, v)
def lX(d: Nat, u: Nat, v: Nat) -> Real:
    return lXt0(u, v) if d == 0 else lXt1(u, v) if d == 1 else lXt2(u, v) if d == 2 else lXt3(u, v) if d == 3 else lXt4(u, v) if d == 4 else lXt5(u, v) if d == 5 else lXt6(u, v) if d == 6 else lXf(d, u, v)
@table(7, lmx())
def lP(d: Nat, u: Nat) -> Real:
    return cen(lpa(la0(d, u)), lpc(la0(d, u)), lpa(lb0(d, u)), lpc(lb0(d, u)))
@table(7, lmx())
def lK(d: Nat, u: Nat) -> Real:
    return kab(lpa(la0(d, u)), lpc(la0(d, u)), lpa(lb0(d, u)), lpc(lb0(d, u)))
def le(d: Nat, u: Nat, v: Nat, x: Real) -> Real:
    return sum(lX(d, u, j + lnt() * v) * exp(lX(d, v, j + lnt() * (u + 1)) * x) for j in range(lnt()))
def lA0f(d: Nat, u: Nat, v: Nat) -> Real:
    return lK(d, u) * lK(d, v) * le(d, lec(d, u), lec(d, v), (lP(d, u) - lP(d, v)) ** 2) if lec(d, v) <= lec(d, u) else 0
@table(ln0(0), ln0(0))
def lA0t0(u: Nat, v: Nat) -> Real:
    return lA0f(0, u, v)
@table(ln0(1), ln0(1))
def lA0t1(u: Nat, v: Nat) -> Real:
    return lA0f(1, u, v)
@table(ln0(2), ln0(2))
def lA0t2(u: Nat, v: Nat) -> Real:
    return lA0f(2, u, v)
@table(ln0(3), ln0(3))
def lA0t3(u: Nat, v: Nat) -> Real:
    return lA0f(3, u, v)
@table(ln0(4), ln0(4))
def lA0t4(u: Nat, v: Nat) -> Real:
    return lA0f(4, u, v)
@table(ln0(5), ln0(5))
def lA0t5(u: Nat, v: Nat) -> Real:
    return lA0f(5, u, v)
@table(ln0(6), ln0(6))
def lA0t6(u: Nat, v: Nat) -> Real:
    return lA0f(6, u, v)
def lA0(d: Nat, u: Nat, v: Nat) -> Real:
    return lA0t0(u, v) if d == 0 else lA0t1(u, v) if d == 1 else lA0t2(u, v) if d == 2 else lA0t3(u, v) if d == 3 else lA0t4(u, v) if d == 4 else lA0t5(u, v) if d == 5 else lA0t6(u, v) if d == 6 else lA0f(d, u, v)
def lAs(d: Nat, u: Nat, v: Nat) -> Real:
    return lA0(d, u, v) if lec(d, v) <= lec(d, u) else lA0(d, v, u)
def lA1f(d: Nat, u: Nat, v: Nat) -> Real:
    return sum(lC(la1(d, v), k) * lAs(d, u, lid0(d, lb1(d, v), lro(la1(d, v)) + k)) for k in range(lrn(la1(d, v))))
@table(ln0(0), ln1(0))
def lA1t0(u: Nat, v: Nat) -> Real:
    return lA1f(0, u, v)
@table(ln0(1), ln1(1))
def lA1t1(u: Nat, v: Nat) -> Real:
    return lA1f(1, u, v)
@table(ln0(2), ln1(2))
def lA1t2(u: Nat, v: Nat) -> Real:
    return lA1f(2, u, v)
@table(ln0(3), ln1(3))
def lA1t3(u: Nat, v: Nat) -> Real:
    return lA1f(3, u, v)
@table(ln0(4), ln1(4))
def lA1t4(u: Nat, v: Nat) -> Real:
    return lA1f(4, u, v)
@table(ln0(5), ln1(5))
def lA1t5(u: Nat, v: Nat) -> Real:
    return lA1f(5, u, v)
@table(ln0(6), ln1(6))
def lA1t6(u: Nat, v: Nat) -> Real:
    return lA1f(6, u, v)
def lA1(d: Nat, u: Nat, v: Nat) -> Real:
    return lA1t0(u, v) if d == 0 else lA1t1(u, v) if d == 1 else lA1t2(u, v) if d == 2 else lA1t3(u, v) if d == 3 else lA1t4(u, v) if d == 4 else lA1t5(u, v) if d == 5 else lA1t6(u, v) if d == 6 else lA1f(d, u, v)
def lA2f(d: Nat, u: Nat, v: Nat) -> Real:
    return sum(lC(lb2(d, v), k) * lA1(d, u, lid1(d, la2(d, v), lro(lb2(d, v)) + k)) for k in range(lrn(lb2(d, v))))
@table(ln0(0), ln2(0))
def lA2t0(u: Nat, v: Nat) -> Real:
    return lA2f(0, u, v)
@table(ln0(1), ln2(1))
def lA2t1(u: Nat, v: Nat) -> Real:
    return lA2f(1, u, v)
@table(ln0(2), ln2(2))
def lA2t2(u: Nat, v: Nat) -> Real:
    return lA2f(2, u, v)
@table(ln0(3), ln2(3))
def lA2t3(u: Nat, v: Nat) -> Real:
    return lA2f(3, u, v)
@table(ln0(4), ln2(4))
def lA2t4(u: Nat, v: Nat) -> Real:
    return lA2f(4, u, v)
@table(ln0(5), ln2(5))
def lA2t5(u: Nat, v: Nat) -> Real:
    return lA2f(5, u, v)
@table(ln0(6), ln2(6))
def lA2t6(u: Nat, v: Nat) -> Real:
    return lA2f(6, u, v)
def lA2(d: Nat, u: Nat, v: Nat) -> Real:
    return lA2t0(u, v) if d == 0 else lA2t1(u, v) if d == 1 else lA2t2(u, v) if d == 2 else lA2t3(u, v) if d == 3 else lA2t4(u, v) if d == 4 else lA2t5(u, v) if d == 5 else lA2t6(u, v) if d == 6 else lA2f(d, u, v)
def lA3f(d: Nat, u: Nat, v: Nat) -> Real:
    return sum(lC(la1(d, v), k) * lA2(d, lid0(d, lb1(d, v), lro(la1(d, v)) + k), u) for k in range(lrn(la1(d, v))))
# Left out here: 48 repetitive lines, which define lA3t0, lA3t1, lA3t2, lA3t3, lA3t4, lA3t5, lA3t6, lA3, lA4f, lA4t0, lA4t1, lA4t2 and more.

def ld(p: Nat, r: Nat) -> Nat:
    return (lok(p) - lok(r)) + (lok(r) - lok(p))
def lS(p: Nat, q: Nat, r: Nat, s: Nat) -> Real:
    return lA4(ld(p, r), lid2(ld(p, r), lrad(q), lrad(s)), lid2(ld(p, r), lrad(p), lrad(r))) if lok(p) + lok(q) == lok(r) + lok(s) else 0
def lz0(d: Nat, v: Nat, k: Nat, l: Nat) -> Nat:
    return lid0(d, lro(lb2(d, v)) + l, lro(la2(d, v)) + k)
def lz2(p: Nat, r: Nat) -> Nat:
    return lid2(ld(p, r), lrad(p), lrad(r))
assert all(lce(d, lec(d, u)) == lpa(la0(d, u)) + lpa(lb0(d, u)) and lcn(d, lec(d, u)) == (lpm(la0(d, u)) + lpm(lb0(d, u)) - d) // 2 for d in range(7) for u in range(ln0(d)))
assert all(la1(d, lid1(d, la2(d, v), lro(lb2(d, v)) + l)) == la2(d, v) and lb1(d, lid1(d, la2(d, v), lro(lb2(d, v)) + l)) == lro(lb2(d, v)) + l and all(lz0(d, v, k, l) < ln0(d) and (la0(d, lz0(d, v, k, l)) == lro(la2(d, v)) + k and lb0(d, lz0(d, v, k, l)) == lro(lb2(d, v)) + l or lb0(d, lz0(d, v, k, l)) == lro(la2(d, v)) + k and la0(d, lz0(d, v, k, l)) == lro(lb2(d, v)) + l) for k in range(lrn(la2(d, v)))) for d in range(7) for v in range(ln2(d)) for l in range(lrn(lb2(d, v))))
assert all(lz2(p, r) < ln2(ld(p, r)) and (la2(ld(p, r), lz2(p, r)) == lrad(p) and lb2(ld(p, r), lz2(p, r)) == lrad(r) or lb2(ld(p, r), lz2(p, r)) == lrad(p) and la2(ld(p, r), lz2(p, r)) == lrad(r)) for p in range(lM()) for r in range(lM()))
assert all(lpm(lro(lrad(p)) + k) == am(lok(p)) for p in range(lM()) for k in range(lrn(lrad(p))))
assert all(lb(p) < lM() and lb(lb(p)) == p and lok(lb(p)) + lok(p) == 16 and lrad(lb(p)) == lrad(p) and am(lok(p)) <= 3 for p in range(lM()))

def un(ia: Nat) -> Nat: ...
def bumx() -> Nat: ...
def uad(ia: Nat, ib: Nat) -> Real: ...
def uc(ia: Nat, ib: Nat) -> Real: ...
def nK() -> Nat: ...
def fk(ia: Nat) -> Nat: ...
def fs(ia: Nat) -> Nat: ...
def fo(ia: Nat) -> Nat: ...
def Fc(ia: Nat, ib: Nat) -> Real: ...
def Uc(ia: Nat, ib: Nat) -> Real: ...
def AA(ia: Nat, ib: Nat) -> Real: ...
def sig() -> Real: ...
@table(7, bumx())
def ua(m: Nat, i: Nat) -> Real:
    return max(uad(m, i), 1 / 1024)
@table(5, 5, 50, 50)
def wk(s: Nat, t: Nat, i: Nat, j: Nat) -> Real:
    return vc(s, i) * vc(t, j) * (kab(vt(s, i), RR(s), vt(t, j), RR(t)) if 0 < vt(s, i) + vt(t, j) else 1)
@table(5, 5, 50, 50)
def wc(s: Nat, t: Nat, i: Nat, j: Nat) -> Real:
    return cen(vt(s, i), RR(s), vt(t, j), RR(t)) if 0 < vt(s, i) + vt(t, j) else 0
@table(5, 5, 50, 50)
def wts(s: Nat, t: Nat, i: Nat, j: Nat) -> Real:
    return vt(s, i) + vt(t, j)
def jV(m: Nat, p: Real, P: Real, t: Real, C: Real) -> Real:
    return exp(-(p * t / (p + t)) * (P - C) ** 2) / (sqrt(p + t) * (p + t) ** (m + 1))
def jW(m: Nat, p: Real, P: Real, t: Real, C: Real) -> Real:
    s = p + t
    return exp(p * t / s * (P - C) * (C - P)) / (sqrt(s) * (s if m == 0 else s ** (m + 1)))
def VVf(m: Nat, s: Nat, t: Nat, p: Real, P: Real) -> Real:
    return factorial(m) * pi * sqrt(pi) * sum(wk(s, t, i, j) * jW(m, p, P, wts(s, t, i, j), wc(s, t, i, j)) for i in range(vn(s)) for j in range(vn(t)))
def nE() -> Nat: ...
def pe1(ia: Nat) -> Real: ...
def pe2(ia: Nat) -> Real: ...
def pid(ia: Nat, ib: Nat, ic: Nat) -> Nat: ...
def cms(ia: Nat) -> Nat: ...
def cmt(ia: Nat) -> Nat: ...
@table(nE())
def pex(e: Nat) -> Real:
    return pe1(e) + pe2(e)
@table(nE(), 10, 29, 29)
def mA(e: Nat, c: Nat, i: Nat, j: Nat) -> Real:
    return -(pex(e) * wts(cms(c), cmt(c), i, j) / (pex(e) + wts(cms(c), cmt(c), i, j)))
@table(nE(), 10, 29, 29)
def mB(e: Nat, c: Nat, i: Nat, j: Nat) -> Real:
    return wk(cms(c), cmt(c), i, j) / (sqrt(pex(e) + wts(cms(c), cmt(c), i, j)) * (pex(e) + wts(cms(c), cmt(c), i, j)))
def mT(m: Nat, e: Nat, c: Nat, s: Nat, t: Nat, i: Nat, j: Nat, x: Real) -> Real:
    return mB(e, c, i, j) * exp(mA(e, c, i, j) * x * x) if m == 0 else mB(e, c, i, j) * exp(mA(e, c, i, j) * x * x) / (pex(e) + wts(s, t, i, j)) ** m
def VVg(e: Nat, c: Nat, m: Nat, s: Nat, t: Nat, p: Real, P: Real) -> Real:
    return factorial(m) * pi * sqrt(pi) * sum(mT(m, e, c, s, t, i, j, P - wc(s, t, i, j)) for i in range(vn(s)) for j in range(vn(t))) if s < 4 and cms(c) == s and cmt(c) == t and pex(e) == p else VVf(m, s, t, p, P)
def buP(m: Nat, i: Nat, j: Nat) -> Real:
    return cen(ua(m, i), uc(m, i), ua(m, j), uc(m, j))
def VV0(m: Nat, i: Nat, j: Nat, s: Nat, t: Nat) -> Real:
    return VVg(pid(m, i, j), s * (s + 1) // 2 + t, m, s, t, ua(m, i) + ua(m, j), buP(m, i, j)) if j <= i and i < un(m) and t <= s else 0
@table(bumx(), bumx(), 5, 5)
def VVa(i: Nat, j: Nat, s: Nat, t: Nat) -> Real:
    return VV0(0, i, j, s, t)
@table(6, un(1), un(1), 5, 5)
def VVb(m: Nat, i: Nat, j: Nat, s: Nat, t: Nat) -> Real:
    return VV0(m, i, j, s, t) if 0 < m else 0
def VV(m: Nat, i: Nat, j: Nat, s: Nat, t: Nat) -> Real:
    return VVa(i, j, s, t) if m == 0 else VVb(m, i, j, s, t)
@table(7, bumx(), bumx(), 5)
def TV(m: Nat, i: Nat, j: Nat, s: Nat) -> Real:
    return sum(vc(s, k) * iT(m, ua(m, i), uc(m, i), ua(m, i) + ua(m, j), buP(m, i, j), vt(s, k), RR(s)) for k in range(vn(s))) if i < un(m) and j < un(m) else 0
def GG0(m: Nat, s: Nat, i: Nat, t: Nat, j: Nat) -> Real:
    return kab(ua(m, i), uc(m, i), ua(m, j), uc(m, j)) * (th(s) * th(t) * iTT(m, ua(m, i), uc(m, i), ua(m, j), uc(m, j)) + th(s) * TV(m, i, j, t) + th(t) * TV(m, j, i, s) + VV(m, max(i, j), min(i, j), max(s, t), min(s, t))) if i < un(m) and j < un(m) else 0
@table(5, bumx(), 5, bumx())
def GGa(s: Nat, i: Nat, t: Nat, j: Nat) -> Real:
    return GG0(0, s, i, t, j)
@table(6, 5, un(1), 5, un(1))
def GGb(m: Nat, s: Nat, i: Nat, t: Nat, j: Nat) -> Real:
    return GG0(m, s, i, t, j) if 0 < m else 0
def GG(m: Nat, s: Nat, i: Nat, t: Nat, j: Nat) -> Real:
    return GGa(s, i, t, j) if m == 0 else GGb(m, s, i, t, j)
def msk(y: Nat, i: Nat, s: Nat) -> Nat:
    return (1 if s == fs(i) or fs(i) == 5 and s < 4 else 0) if y == 0 else (1 if s < 4 else 0) if y == 1 else (1 if s == 4 else 0)
def cf(y: Nat, i: Nat, a: Nat) -> Real:
    return Fc(i, a) if y == 0 or y == 3 else Uc(i, a)
@table(2, nK(), 5, bumx())
def Gc(y: Nat, i: Nat, s: Nat, a: Nat) -> Real:
    return sum(sum(cf(y, i, b) * GG(am(fk(i)), s, a, t, b) for b in range(un(am(fk(i))))) if msk(y, i, t) == 1 else 0 for t in range(5)) if a < un(am(fk(i))) else 0
@table(4, 2, nK(), nK())
def ipn(x: Nat, y: Nat, i: Nat, j: Nat) -> Real:
    return sum(sum(cf(x, i, a) * Gc(y, j, s, a) for a in range(un(am(fk(i))))) if msk(x, i, s) == 1 else 0 for s in range(5)) if fk(i) == fk(j) else 0
@table(nK(), nK())
def AF(i: Nat, l: Nat) -> Real:
    return ipn(1, 0, i, l) + sum(AA(i, k) * ipn(0, 0, k, l) for k in range(nK()))
def BB(i: Nat, l: Nat) -> Real:
    return dl(i, l) - ipn(2, 0, i, l)
@table(nK(), nK())
def MM(i: Nat, j: Nat) -> Real:
    return 2 * AA(i, j) + ipn(2, 1, i, j) + sum(BB(i, fo(a) + l) * BB(j, fo(a) + l) for a in range(4) for l in range(cnt(a))) + (ipn(1, 1, i, j) + sum(AA(i, l) * ipn(0, 1, l, j) + AA(j, l) * AF(i, l) for l in range(nK()))) / sig()
assert th(4) == 0 and vn(4) == 1 and vc(4, 0) == 1 and vt(4, 0) == 0 and 0 < sig() and lM() <= nK()
assert all(fo(a) + l < nK() and fs(fo(a) + l) == a for a in range(4) for l in range(cnt(a)))
assert all(psd(cnt(a), lambda i, j: -ipn(3, 0, fo(a) + j, fo(a) + i) - (1 if i == j else 0)) for a in range(4))
assert all(fs(p) == 4 and fk(p) == lok(p) and lrn(lrad(p)) <= un(am(lok(p))) and all((k < lrn(lrad(p)) and Fc(p, k) == lC(lrad(p), k) and ua(am(lok(p)), k) == lpa(lro(lrad(p)) + k) and uc(am(lok(p)), k) == lpc(lro(lrad(p)) + k) or lrn(lrad(p)) <= k and Fc(p, k) == 0) for k in range(un(am(lok(p))))) for p in range(lM()))
assert psd(lM(), lambda i, j: dl(i, j) - ipn(0, 0, i, j))

def nY() -> Nat: ...
def yb(ia: Nat) -> Nat: ...
def yr(ia: Nat) -> Nat: ...
def yo(ia: Nat) -> Nat: ...
def yd(ia: Nat) -> Nat: ...
def ys(ia: Nat) -> Real: ...
def yw() -> Nat: ...
def row2(ia: Nat, ib: Nat, ic: Nat) -> Nat: ...
def row1(ia: Nat, ib: Nat) -> Nat: ...
def row0() -> Nat: ...
def yP() -> Real: ...
def yZ() -> Real: ...
@table(nY())
def yt(u: Nat) -> Nat:
    return sum(yd(yo(u) + k) for k in range(yr(yb(u))))
def Gf(u: Nat, v: Nat) -> Real:
    return ys(u) * ys(v) * (real(sum(yd(yo(u) + k) * yd(yo(v) + k) for k in range(yr(yb(u))))) - 32768 * (real(yt(u)) + yt(v)) + 1073741824 * real(yr(yb(u))))
@table(nY(), yw())
def Gt(u: Nat, j: Nat) -> Real:
    return Gf(u, u - j) if j <= u and yb(u) == yb(u - j) else 0
def Gy(u: Nat, l: Nat, v: Nat, m: Nat) -> Real:
    return (Gt(max(u, v), max(u, v) - min(u, v)) if yb(u) == yb(v) else 0) if l == m else 0
def YQ(p: Nat, q: Nat, r: Nat, s: Nat) -> Real:
    return Gy(row2(0, p, q), lok(p) + lok(q), row2(0, r, s), lok(r) + lok(s))
def YG(t: Nat, p: Nat, q: Nat, r: Nat, s: Nat) -> Real:
    return Gy(row2(t, p, q), lok(p) + 20 - lok(q), row2(t, r, s), lok(r) + 20 - lok(s))
def Y1(t: Nat, p: Nat, r: Nat) -> Real:
    return Gy(row1(t, p), lok(p), row1(t, r), lok(r))
def Zg(p: Nat, q: Nat, r: Nat, s: Nat) -> Real:
    return YQ(p, q, r, s) + YG(1, p, r, s, q) - YG(2, p, r, s, q) - 2 * YG(2, p, s, r, q)
def Zf(p: Nat, q: Nat, r: Nat, s: Nat) -> Real:
    return (Zg(p, q, r, s) + dl(q, s) * (Y1(1, p, r) - Y1(0, p, r) + dl(p, r) * (abs(yP()) - abs(yZ()))) - dl(q, r) * (2 * dl(p, s) * abs(yZ())) if q == s or q == r else Zg(p, q, r, s)) if lok(p) + lok(q) == lok(r) + lok(s) else 0
trH = sum(Y1(1, p, p) for p in range(lM()))
@table(lM(), lM())
def hc(p: Nat, r: Nat) -> Real:
    return sum(YQ(q, p, r, q) + YQ(p, q, q, r) - 2 * YQ(q, p, q, r) - 2 * YQ(p, q, r, q) + YG(1, p, q, r, q) + 3 * YG(2, p, q, r, q) for q in range(lM())) + 2 * Gy(row2(1, p, r), lok(p) + 20 - lok(r), row0(), 20) + 16 * Y1(0, p, r) - 16 * Y1(1, p, r) - Y1(2, p, r) - dl(p, r) * (2 * trH + 32 * abs(yP()) + 5 * abs(yZ()))
cst = 4 * sum(YQ(p, q, p, q) for p in range(lM()) for q in range(lM())) - 2 * sum(YQ(p, q, q, p) for p in range(lM()) for q in range(lM())) + Gy(row0(), 20, row0(), 20) + 34 * trH + 2 * sum(Y1(2, p, p) for p in range(lM())) + 272 * abs(yP()) + 121 * abs(yZ())

def bn(ia: Nat) -> Nat: ...
def bmx() -> Nat: ...
def bp(ia: Nat, ib: Nat) -> Nat: ...
def bq(ia: Nat, ib: Nat) -> Nat: ...
def bw(ia: Nat, ib: Nat) -> Nat: ...
def sS(ia: Nat) -> Real: ...
def sZ(ia: Nat) -> Real: ...
def Lof(p: Nat, q: Nat) -> Nat:
    return (lok(p) + lok(q) - 16) + (16 - (lok(p) + lok(q)))
def bx(b: Nat) -> Real:
    return 1 if b % 2 == 0 else -1
def br(b: Nat) -> Real:
    return -1 if b // 2 == 1 else 1
def hit(b: Nat, i: Nat, p: Nat, q: Nat) -> Nat:
    return 1 if bp(b, i) == p and bq(b, i) == q else 0
assert all(bp(b, i) < lM() and bq(b, i) < lM() and lok(bp(b, i)) + lok(bq(b, i)) == 16 + (b // 2 - 1) for b in range(16) for i in range(bn(b)))
assert all(Lof(p, q) != b // 2 - 1 or (p == q and b % 2 == 1 or lb(p) == p and lb(q) == q and b // 2 == 1 or lb(q) == p and lb(p) == q and (b == 1 or b == 2)) or sum(bw(b, i) * (hit(b, i, p, q) + hit(b, i, q, p) + hit(b, i, lb(p), lb(q)) + hit(b, i, lb(q), lb(p))) for i in range(bn(b))) == 4 for b in range(16) for p in range(lM()) for q in range(lM()))
def Sx(b: Nat, p: Nat, q: Nat, r: Nat, s: Nat) -> Real:
    return lS(p, q, r, s) + lS(p, q, s, r) if b % 2 == 0 else lS(p, q, r, s) - lS(p, q, s, r)
def Zx(b: Nat, p: Nat, q: Nat, r: Nat, s: Nat) -> Real:
    return Zf(p, q, r, s) + Zf(q, p, s, r) + bx(b) * (Zf(p, q, s, r) + Zf(q, p, r, s))
def Sb(b: Nat, i: Nat, j: Nat) -> Real:
    return 4 * (Sx(b, bp(b, i), bq(b, i), bp(b, j), bq(b, j)) + br(b) * Sx(b, bp(b, i), bq(b, i), lb(bp(b, j)), lb(bq(b, j))))
def Zb(b: Nat, i: Nat, j: Nat) -> Real:
    p = bp(b, i)
    q = bq(b, i)
    r = bp(b, j)
    s = bq(b, j)
    return real(bw(b, i)) * bw(b, j) / 128 * (Zx(b, p, q, r, s) + Zx(b, lb(p), lb(q), lb(r), lb(s)) + (br(b) * (Zx(b, p, q, lb(r), lb(s)) + Zx(b, lb(p), lb(q), r, s)) if b < 4 else 0))
def bis(n: Nat, lo: Nat, w: Nat, x: Real) -> Nat:
    return lo if n == 0 else bis(n - 1, lo if x < lo + w else lo + w, w // 2, x)
@table(32, bmx(), bmx())
def Nl(c: Nat, i: Nat, j: Nat) -> Nat:
    return bis(28, 0, 134217728, (Sb(c, i, j) / sS(c) if c < 16 else Zb(c - 16, i, j) / sZ(c - 16)) + 67108864 + 1 / 2) + (40 if i == j else 0) if j <= i and i < bn(c % 16) else 0
@table(32, bmx(), bmx())
def Nf(c: Nat, i: Nat, j: Nat) -> Nat:
    return Nl(c, max(i, j), min(i, j))
@table(16, bmx(), bmx())
def Np(b: Nat, i: Nat, j: Nat) -> Nat:
    return sum(Nf(b, i, k) * Nf(b + 16, j, k) for k in range(bn(b))) if i < bn(b) and j < bn(b) else 0
def Nr(c: Nat, i: Nat, j: Nat) -> Real:
    return real(Nf(c, i, j)) - 67108864
@table(16, bmx())
def rA(b: Nat, i: Nat) -> Real:
    return sum(Nr(b, i, k) for k in range(bn(b)))
@table(16, bmx())
def rB(b: Nat, i: Nat) -> Real:
    return sum(real(Nf(b + 16, i, k)) for k in range(bn(b)))
@table(16, bmx())
def rC(b: Nat, j: Nat) -> Real:
    return sum(rB(b, l) * Nr(b, j, l) for l in range(bn(b)))
@table(16, bmx())
def rD(b: Nat, i: Nat) -> Real:
    return sum(real(Np(b, i, l)) for l in range(bn(b)))
def N3(b: Nat, i: Nat, j: Nat) -> Real:
    return real(sum(Np(b, i, l) % 4194304 * Nf(b, j, l) for l in range(bn(b)))) + 4194304 * real(sum(Np(b, i, l) // 4194304 % 4194304 * Nf(b, j, l) for l in range(bn(b)))) + 17592186044416 * real(sum(Np(b, i, l) // 17592186044416 * Nf(b, j, l) for l in range(bn(b)))) - 67108864 * (rD(b, i) + rC(b, j) + rA(b, i) * rA(b, j))
def Tb(b: Nat, i: Nat, j: Nat) -> Real:
    return sS(b) * Nr(b, i, j) - sS(b) * sS(b) * sZ(b) * N3(b, i, j) - (1 / 1000000000 if i == j else 0)
def ty(c: Nat, b: Nat, i: Nat, j: Nat) -> Real:
    return sS(b) * Nr(b, i, j) - Sb(b, i, j) if c == 0 else sZ(b) * Nr(b + 16, i, j) - Zb(b, i, j) if c == 1 else 2 * Tb(b, i, j) if j < i else Tb(b, i, j) if i == j else 0
assert all(psd(bn(x * 4 + y), lambda i, j: ty(c, x * 4 + y, i, j)) for c in range(3) for x in range(4) for y in range(4))

def kn() -> Nat: ...
def kcd(ia: Nat) -> Real: ...
def ktd(ia: Nat) -> Real: ...
def sn(ia: Nat) -> Real: ...
def sad(ia: Nat) -> Real: ...
def de() -> Real: ...
def ep(ia: Nat) -> Real: ...
def kap(ia: Nat) -> Real: ...
def nX() -> Nat: ...
def XX(ia: Nat, ib: Nat) -> Real: ...
def sa(a: Nat) -> Real:
    return max(sad(a), 1 / 1024)
def cvc(t: Real, q: Real) -> Real:
    return pi / (q + t) * sqrt(pi / (q + t))
def hcf(a: Nat, j: Nat) -> Real:
    return sn(a) * abs(kcd(j)) * cvc(abs(ktd(j)), sa(a))
def htf(a: Nat, j: Nat) -> Real:
    return sa(a) * abs(ktd(j)) / (sa(a) + abs(ktd(j)))
def wcf(j: Nat) -> Real:
    return gc(j) if j < gn() else (-abs(kcd(j - gn())) if j - gn() < kn() else de())
def wtf(j: Nat) -> Real:
    return abs(gtd(j)) if j < gn() else (abs(ktd(j - gn())) if j - gn() < kn() else 0)
wn = gn() + (kn() + 1)
def waP(a: Nat, r: Real, R: Real, k: Nat) -> Real:
    return qm_below_poles(0, 0, 8, r, R, k) + sum(bel(wcf(j), wtf(j), r, R, k) for j in range(wn))
assert all(0 <= waP(a, msh(i), msh(i + 1), 0) + sum(min(0, waP(a, msh(i), msh(i + 1), k + 1)) for k in range(8)) for a in range(1) for i in range(3600))
def wbP(a: Nat, r: Real, R: Real, k: Nat) -> Real:
    return qm_below_poles(0, 0, 8, r, R, k) + sum(bel(lw(j // wn) * wcf(j % wn) if j < lnt() * wn else -1, lt(j // wn) + wtf(j % wn) if j < lnt() * wn else 0, r, R, k) for j in range(lnt() * wn + 1))
assert all(0 <= wbP(a, msh(i), msh(i + 1), 0) + sum(min(0, wbP(a, msh(i), msh(i + 1), k + 1)) for k in range(8)) for a in range(1) for i in range(3600))
def wvP(a: Nat, r: Real, R: Real, k: Nat) -> Real:
    return qm_below_poles(ep(a), -ZZ(a), 8, r, R, k) + sum(bel(hcf(a, j) if j < kn() else (-vc(a, j - kn()) if j - kn() < vn(a) else kap(a)), htf(a, j) if j < kn() else (vt(a, j - kn()) if j - kn() < vn(a) else 0), r, R, k) for j in range(kn() + (vn(a) + 1)))
assert all(0 <= wvP(a, msh(i), msh(i + 1), 0) + sum(min(0, wvP(a, msh(i), msh(i + 1), k + 1)) for k in range(8)) for a in range(4) for i in range(3600))
assert all(0 < ep(a) for a in range(4))
assert sum(th(a) + 8 * ep(a) for a in range(4)) <= 1
def hs(p: Nat, r: Nat) -> Real:
    return (hc(p, r) + hc(lb(p), lb(r))) / 2
assert psd(nK(), lambda i, j: sum(XX(k, i) * XX(k, j) for k in range(nX())) - MM(i, j) - (hs(i, j) if i < lM() and j < lM() else 0))
EH = sum(sum(sum(sn(b) * hcf(a, j) * (cvc(htf(a, j), sa(b)) * exp(-(sa(b) * htf(a, j) / (sa(b) + htf(a, j))) * (RR(a) - RR(b)) ** 2)) for j in range(kn())) for a in range(4)) for b in range(4))
XC = sum(XX(k, i) * sum(XX(k, j) * ipn(0, 0, i, j) for j in range(nK())) for k in range(nX()) for i in range(nK()))
LOW = NRep - 2 * XC - cst - EH / 2 - 17 * (sum(abs(kcd(j)) for j in range(kn())) / 2 + sig() + sum(kap(a) for a in range(4))) - 136 * de()

def uM() -> Nat: ...
def unP() -> Nat: ...
def unR() -> Nat: ...
def unt() -> Nat: ...
def upad(ia: Nat) -> Real: ...
def upc(ia: Nat) -> Real: ...
def upm(ia: Nat) -> Nat: ...
def umo(ia: Nat) -> Nat: ...
def umn(ia: Nat) -> Nat: ...
def umk(ia: Nat) -> Nat: ...
def urm(ia: Nat) -> Nat: ...
def uri(ia: Nat) -> Nat: ...
def uC0(ia: Nat, ib: Nat, ic: Nat) -> Real: ...
def uok(ia: Nat) -> Nat: ...
def urad(ia: Nat) -> Nat: ...
def ubd(ia: Nat) -> Nat: ...
def utd(ia: Nat) -> Real: ...
def uw(ia: Nat) -> Real: ...
@table(unP())
def upa(i: Nat) -> Real:
    return max(upad(i), 1 / 1024)
def uro(i: Nat) -> Nat:
    return umo(urm(i))
def urn(i: Nat) -> Nat:
    return umn(urm(i))
@table(4, 100, 100)
def oS(m: Nat, i: Nat, j: Nat) -> Real:
    return kab(upa(umo(m) + i), upc(umo(m) + i), upa(umo(m) + j), upc(umo(m) + j)) * nrm(m, upa(umo(m) + i) + upa(umo(m) + j))
@table(4, 50, 50)
def oW(m: Nat, i: Nat, j: Nat) -> Real:
    return sum(uC0(m, j, p) * sum(oS(m, p, q) * uC0(m, i, q) for q in range(umn(m))) for p in range(umn(m))) - sum(oW(m, k, j) * oW(m, k, i) / oW(m, k, k) for k in range(i))
@table(4, 50, 100)
def oU(m: Nat, i: Nat, p: Nat) -> Real:
    return (uC0(m, i, p) - sum(oW(m, k, i) / sqrt(oW(m, k, k)) * oU(m, k, p) for k in range(i))) / sqrt(oW(m, i, i))
@table(unR(), 100)
def uC(i: Nat, k: Nat) -> Real:
    return oU(urm(i), uri(i), k)
assert all(0 < oW(m, i, i) for m in range(4) for i in range(umk(m)))
assert all(urm(urad(p)) == am(uok(p)) and uri(urad(p)) < umk(am(uok(p))) for p in range(uM()))
assert all(uok(p) != uok(q) or uri(urad(p)) != uri(urad(q)) or p == q for p in range(uM()) for q in range(uM()))

def un0(ia: Nat) -> Nat: ...
def un1(ia: Nat) -> Nat: ...
def un2(ia: Nat) -> Nat: ...
def unc(ia: Nat) -> Nat: ...
def ua0(ia: Nat, ib: Nat) -> Nat: ...
def ub0(ia: Nat, ib: Nat) -> Nat: ...
def ua1(ia: Nat, ib: Nat) -> Nat: ...
def ub1(ia: Nat, ib: Nat) -> Nat: ...
def ua2(ia: Nat, ib: Nat) -> Nat: ...
def ub2(ia: Nat, ib: Nat) -> Nat: ...
def uid0(ia: Nat, ib: Nat, ic: Nat) -> Nat: ...
def uid1(ia: Nat, ib: Nat, ic: Nat) -> Nat: ...
def uid2(ia: Nat, ib: Nat, ic: Nat) -> Nat: ...
def uec(ia: Nat, ib: Nat) -> Nat: ...
def ucn(ia: Nat, ib: Nat) -> Nat: ...
def uce(ia: Nat, ib: Nat) -> Real: ...
def umx() -> Nat: ...
def ut(j: Nat) -> Real:
    return abs(utd(j))
def ub(p: Nat) -> Nat:
    return ubd(p) if p < uM() else p
def unct(d: Nat) -> Nat:
    return (unc(d) + 1) * unt()
def uXf(d: Nat, u: Nat, v: Nat) -> Real:
    return uw(v % unt()) * pref(ucn(d, u) + d, ucn(d, v // unt()), ucn(d, v // unt()) + d, uce(d, u), uce(d, v // unt()), ut(v % unt())) if v // unt() <= u else expo(uce(d, v // unt() - 1), uce(d, u), ut(v % unt()))
@table(unc(0), unct(0))
def uXt0(u: Nat, v: Nat) -> Real:
    return uXf(0, u, v)
@table(unc(1), unct(1))
def uXt1(u: Nat, v: Nat) -> Real:
    return uXf(1, u, v)
@table(unc(2), unct(2))
def uXt2(u: Nat, v: Nat) -> Real:
    return uXf(2, u, v)
@table(unc(3), unct(3))
def uXt3(u: Nat, v: Nat) -> Real:
    return uXf(3, u, v)
@table(unc(4), unct(4))
def uXt4(u: Nat, v: Nat) -> Real:
    return uXf(4, u, v)
@table(unc(5), unct(5))
def uXt5(u: Nat, v: Nat) -> Real:
    return uXf(5, u, v)
@table(unc(6), unct(6))
def uXt6(u: Nat, v: Nat) -> Real:
    return uXf(6, u, v)
def uX(d: Nat, u: Nat, v: Nat) -> Real:
    return uXt0(u, v) if d == 0 else uXt1(u, v) if d == 1 else uXt2(u, v) if d == 2 else uXt3(u, v) if d == 3 else uXt4(u, v) if d == 4 else uXt5(u, v) if d == 5 else uXt6(u, v) if d == 6 else uXf(d, u, v)
@table(7, umx())
def uP(d: Nat, u: Nat) -> Real:
    return cen(upa(ua0(d, u)), upc(ua0(d, u)), upa(ub0(d, u)), upc(ub0(d, u)))
@table(7, umx())
def uK(d: Nat, u: Nat) -> Real:
    return kab(upa(ua0(d, u)), upc(ua0(d, u)), upa(ub0(d, u)), upc(ub0(d, u)))
def ue(d: Nat, u: Nat, v: Nat, x: Real) -> Real:
    return sum(uX(d, u, j + unt() * v) * exp(uX(d, v, j + unt() * (u + 1)) * x) for j in range(unt()))
def uA0f(d: Nat, u: Nat, v: Nat) -> Real:
    return uK(d, u) * uK(d, v) * ue(d, uec(d, u), uec(d, v), (uP(d, u) - uP(d, v)) ** 2) if uec(d, v) <= uec(d, u) else 0
@table(un0(0), un0(0))
def uA0t0(u: Nat, v: Nat) -> Real:
    return uA0f(0, u, v)
@table(un0(1), un0(1))
def uA0t1(u: Nat, v: Nat) -> Real:
    return uA0f(1, u, v)
@table(un0(2), un0(2))
def uA0t2(u: Nat, v: Nat) -> Real:
    return uA0f(2, u, v)
@table(un0(3), un0(3))
def uA0t3(u: Nat, v: Nat) -> Real:
    return uA0f(3, u, v)
@table(un0(4), un0(4))
def uA0t4(u: Nat, v: Nat) -> Real:
    return uA0f(4, u, v)
@table(un0(5), un0(5))
def uA0t5(u: Nat, v: Nat) -> Real:
    return uA0f(5, u, v)
@table(un0(6), un0(6))
def uA0t6(u: Nat, v: Nat) -> Real:
    return uA0f(6, u, v)
def uA0(d: Nat, u: Nat, v: Nat) -> Real:
    return uA0t0(u, v) if d == 0 else uA0t1(u, v) if d == 1 else uA0t2(u, v) if d == 2 else uA0t3(u, v) if d == 3 else uA0t4(u, v) if d == 4 else uA0t5(u, v) if d == 5 else uA0t6(u, v) if d == 6 else uA0f(d, u, v)
def uAs(d: Nat, u: Nat, v: Nat) -> Real:
    return uA0(d, u, v) if uec(d, v) <= uec(d, u) else uA0(d, v, u)
def uA1f(d: Nat, u: Nat, v: Nat) -> Real:
    return sum(uC(ua1(d, v), k) * uAs(d, u, uid0(d, ub1(d, v), uro(ua1(d, v)) + k)) for k in range(urn(ua1(d, v))))
@table(un0(0), un1(0))
def uA1t0(u: Nat, v: Nat) -> Real:
    return uA1f(0, u, v)
@table(un0(1), un1(1))
def uA1t1(u: Nat, v: Nat) -> Real:
    return uA1f(1, u, v)
@table(un0(2), un1(2))
def uA1t2(u: Nat, v: Nat) -> Real:
    return uA1f(2, u, v)
@table(un0(3), un1(3))
def uA1t3(u: Nat, v: Nat) -> Real:
    return uA1f(3, u, v)
@table(un0(4), un1(4))
def uA1t4(u: Nat, v: Nat) -> Real:
    return uA1f(4, u, v)
@table(un0(5), un1(5))
def uA1t5(u: Nat, v: Nat) -> Real:
    return uA1f(5, u, v)
@table(un0(6), un1(6))
def uA1t6(u: Nat, v: Nat) -> Real:
    return uA1f(6, u, v)
def uA1(d: Nat, u: Nat, v: Nat) -> Real:
    return uA1t0(u, v) if d == 0 else uA1t1(u, v) if d == 1 else uA1t2(u, v) if d == 2 else uA1t3(u, v) if d == 3 else uA1t4(u, v) if d == 4 else uA1t5(u, v) if d == 5 else uA1t6(u, v) if d == 6 else uA1f(d, u, v)
def uA2f(d: Nat, u: Nat, v: Nat) -> Real:
    return sum(uC(ub2(d, v), k) * uA1(d, u, uid1(d, ua2(d, v), uro(ub2(d, v)) + k)) for k in range(urn(ub2(d, v))))
@table(un0(0), un2(0))
def uA2t0(u: Nat, v: Nat) -> Real:
    return uA2f(0, u, v)
@table(un0(1), un2(1))
def uA2t1(u: Nat, v: Nat) -> Real:
    return uA2f(1, u, v)
@table(un0(2), un2(2))
def uA2t2(u: Nat, v: Nat) -> Real:
    return uA2f(2, u, v)
@table(un0(3), un2(3))
def uA2t3(u: Nat, v: Nat) -> Real:
    return uA2f(3, u, v)
@table(un0(4), un2(4))
def uA2t4(u: Nat, v: Nat) -> Real:
    return uA2f(4, u, v)
@table(un0(5), un2(5))
def uA2t5(u: Nat, v: Nat) -> Real:
    return uA2f(5, u, v)
@table(un0(6), un2(6))
def uA2t6(u: Nat, v: Nat) -> Real:
    return uA2f(6, u, v)
def uA2(d: Nat, u: Nat, v: Nat) -> Real:
    return uA2t0(u, v) if d == 0 else uA2t1(u, v) if d == 1 else uA2t2(u, v) if d == 2 else uA2t3(u, v) if d == 3 else uA2t4(u, v) if d == 4 else uA2t5(u, v) if d == 5 else uA2t6(u, v) if d == 6 else uA2f(d, u, v)
def uA3f(d: Nat, u: Nat, v: Nat) -> Real:
    return sum(uC(ua1(d, v), k) * uA2(d, uid0(d, ub1(d, v), uro(ua1(d, v)) + k), u) for k in range(urn(ua1(d, v))))
# Left out here: 48 repetitive lines, which define uA3t0, uA3t1, uA3t2, uA3t3, uA3t4, uA3t5, uA3t6, uA3, uA4f, uA4t0, uA4t1, uA4t2 and more.

def ud(p: Nat, r: Nat) -> Nat:
    return (uok(p) - uok(r)) + (uok(r) - uok(p))
def uS(p: Nat, q: Nat, r: Nat, s: Nat) -> Real:
    return uA4(ud(p, r), uid2(ud(p, r), urad(q), urad(s)), uid2(ud(p, r), urad(p), urad(r))) if uok(p) + uok(q) == uok(r) + uok(s) else 0
def uz0(d: Nat, v: Nat, k: Nat, l: Nat) -> Nat:
    return uid0(d, uro(ub2(d, v)) + l, uro(ua2(d, v)) + k)
def uz2(p: Nat, r: Nat) -> Nat:
    return uid2(ud(p, r), urad(p), urad(r))
assert all(uce(d, uec(d, u)) == upa(ua0(d, u)) + upa(ub0(d, u)) and ucn(d, uec(d, u)) == (upm(ua0(d, u)) + upm(ub0(d, u)) - d) // 2 for d in range(7) for u in range(un0(d)))
assert all(ua1(d, uid1(d, ua2(d, v), uro(ub2(d, v)) + l)) == ua2(d, v) and ub1(d, uid1(d, ua2(d, v), uro(ub2(d, v)) + l)) == uro(ub2(d, v)) + l and all(uz0(d, v, k, l) < un0(d) and (ua0(d, uz0(d, v, k, l)) == uro(ua2(d, v)) + k and ub0(d, uz0(d, v, k, l)) == uro(ub2(d, v)) + l or ub0(d, uz0(d, v, k, l)) == uro(ua2(d, v)) + k and ua0(d, uz0(d, v, k, l)) == uro(ub2(d, v)) + l) for k in range(urn(ua2(d, v)))) for d in range(7) for v in range(un2(d)) for l in range(urn(ub2(d, v))))
assert all(uz2(p, r) < un2(ud(p, r)) and (ua2(ud(p, r), uz2(p, r)) == urad(p) and ub2(ud(p, r), uz2(p, r)) == urad(r) or ub2(ud(p, r), uz2(p, r)) == urad(p) and ua2(ud(p, r), uz2(p, r)) == urad(r)) for p in range(uM()) for r in range(uM()))
assert all(upm(uro(urad(p)) + k) == am(uok(p)) for p in range(uM()) for k in range(urn(urad(p))))
assert all(ub(p) < uM() and ub(ub(p)) == p and uok(ub(p)) + uok(p) == 16 and urad(ub(p)) == urad(p) and am(uok(p)) <= 3 for p in range(uM()))

def sg(p: Nat) -> Real:
    return 1 if 8 <= uok(p) else -1
@table(uM())
def nf(p: Nat) -> Real:
    return 1 / 2 if uok(p) == 8 else sqrt(2) / 2
def hpf(m: Nat, a: Real, A: Real, b: Real, B: Real) -> Real:
    return kab(a, A, b, B) * (iT(m, a, A, a + b, cen(a, A, b, B), 0, 0) + sum(-ZZ(c) / 1.00002 * gc(j) * iV(m, a + b, cen(a, A, b, B), abs(gtd(j)), RR(c)) for c in range(4) for j in range(gn())))
@table(4, 100, 100)
def hpt(m: Nat, i: Nat, j: Nat) -> Real:
    return hpf(m, upa(umo(m) + i), upc(umo(m) + i), upa(umo(m) + j), upc(umo(m) + j))
@table(uM(), uM())
def he(p: Nat, q: Nat) -> Real:
    return sum(uC(urad(p), i) * hpt(urm(urad(p)), i, j) * uC(urad(q), j) for i in range(urn(urad(p))) for j in range(urn(urad(q)))) if uok(p) == uok(q) else 0
@table(uM(), uM())
def hr(p: Nat, q: Nat) -> Real:
    return nf(p) * nf(q) * (he(p, q) + sg(q) * he(p, ub(q)) + sg(p) * (he(ub(p), q) + sg(q) * he(ub(p), ub(q))))
def isn(p: Nat) -> Nat:
    return 0 if 8 <= uok(p) else 1
def gq(p: Nat, q: Nat, r: Nat, s: Nat) -> Real:
    return uS(ub(p), ub(r), q, s) + sg(s) * uS(ub(p), ub(r), q, ub(s)) + sg(r) * (uS(ub(p), r, q, s) + sg(s) * uS(ub(p), r, q, ub(s)))
@table(uM(), uM(), uM(), uM())
def gr(p: Nat, q: Nat, r: Nat, s: Nat) -> Real:
    return 0 if (isn(p) + isn(q) + isn(r) + isn(s)) % 2 == 1 else (-1 if isn(p) + isn(q) + isn(r) + isn(s) == 2 else 1) * nf(p) * nf(q) * nf(r) * nf(s) * (gq(p, q, r, s) + sg(q) * gq(p, ub(q), r, s) + sg(p) * (gq(ub(p), q, r, s) + sg(q) * gq(ub(p), ub(q), r, s)))
def wuP(a: Nat, r: Real, R: Real, k: Nat) -> Real:
    return qm_below_poles(0.00000014, -1, 8, r, R, k) + sum(bel(1.00002 * uw(j), ut(j), r, R, k) for j in range(unt()))
assert all(0 <= wuP(a, msh(i), msh(i + 1), 0) + sum(min(0, wuP(a, msh(i), msh(i + 1), k + 1)) for k in range(8)) for a in range(1) for i in range(3600))

def nD() -> Nat: ...
def ls(ia: Nat, ib: Nat) -> Nat: ...
def dc(ia: Nat) -> Real: ...
def nC() -> Nat: ...
def co(ia: Nat) -> Nat: ...
def cn(ia: Nat) -> Nat: ...
def cstate(ia: Nat) -> Nat: ...
def csc(ia: Nat) -> Real: ...
def EU() -> Real: ...
@table(nD(), 2 * uM())
def ob(n: Nat, p: Nat) -> Nat:
    return sum(1 if ls(n, k) == p else 0 for k in range(17))
def mis(n: Nat, m: Nat, k: Nat) -> Nat:
    return 1 if ob(m, ls(n, k)) == 0 else 0
@table(nD(), 17)
def phz(n: Nat, k: Nat) -> Real:
    return prod(-1 if ls(n, j) < ls(n, k) else 1 for j in range(17))
def ph2(n: Nat, k: Nat, l: Nat) -> Real:
    return phz(n, k) * (-phz(n, l) if ls(n, k) < ls(n, l) else phz(n, l))
def lw1(t: Nat, p: Nat) -> Real:
    return real(p % 2) if t == 1 else real(uok(p // 2)) - 8
def lp1(t: Nat, p: Nat) -> Nat:
    return 2 * (p // 2) if t == 1 else 2 * ub(p // 2) + p % 2
def oc0(t: Nat) -> Real:
    return NRep / 1.00002 - EU() if t == 0 else 0
def oh(t: Nat, p: Nat, q: Nat) -> Real:
    return (hr(p // 2, q // 2) if p % 2 == q % 2 else 0) if t == 0 else (lw1(t, p) * lw1(t, q) if lp1(t, p) == lp1(t, q) else 0)
def og(t: Nat, p: Nat, q: Nat, r: Nat, s: Nat) -> Real:
    return (gr(p // 2, q // 2, r // 2, s // 2) if p % 2 == q % 2 and r % 2 == s % 2 else 0) if t == 0 else (-2 * lw1(t, p) * lw1(t, q) if r == lp1(t, q) and s == lp1(t, p) else 0)
@table(3, 2 * uM(), 2 * uM())
def oh2(t: Nat, p: Nat, q: Nat) -> Real:
    return oh(t, p, q) / 8 + (oc0(t) / 136 if p == q else 0)
def oa(t: Nat, p: Nat, q: Nat, r: Nat, s: Nat) -> Real:
    return og(t, p, q, r, s) + oh2(t, p, q) if r == s else og(t, p, q, r, s)
def o4(t: Nat, p: Nat, r: Nat, q: Nat, s: Nat) -> Real:
    return oa(t, p, q, r, s) - oa(t, r, q, p, s) - oa(t, p, s, r, q) + oa(t, r, s, p, q)
def fre(n: Nat, p: Nat, r: Nat, q: Nat) -> Nat:
    return 1 if ob(n, q) == 0 or q == p or q == r else 0
def el2(t: Nat, n: Nat, m: Nat, p: Nat, r: Nat) -> Real:
    return sum(sum(ph2(m, i, j) * o4(t, p, r, ls(m, i), ls(m, j)) if fre(n, p, r, ls(m, j)) == 1 else 0 for j in range(i)) if fre(n, p, r, ls(m, i)) == 1 else 0 for i in range(17))
def el(t: Nat, n: Nat, m: Nat, d: Nat) -> Real:
    return dc(m) * sum(sum(ph2(n, k, l) * el2(t, n, m, ls(n, k), ls(n, l)) if d <= mis(n, m, k) + mis(n, m, l) else 0 for l in range(k)) if d <= mis(n, m, k) + 1 else 0 for k in range(17)) if d <= 2 else 0
def dst(n: Nat, m: Nat) -> Nat:
    return sum(mis(n, m, k) for k in range(17))
def ec2(t: Nat, c: Nat, e: Nat) -> Real:
    return sum(dc(co(c) + i) * sum(el(t, co(c) + i, co(e) + j, dst(co(c) + i, co(e) + j)) for j in range(cn(e))) for i in range(cn(c)))
def sho(n: Nat, s: Nat) -> Nat:
    return sum(1 if urad(ls(n, k) // 2) == s else 0 for k in range(17))
@table(nC(), unR())
def shc(c: Nat, s: Nat) -> Nat:
    return sho(co(c), s)
assert all(ls(co(c) + i, k) < 2 * uM() and ls(co(c) + i, k) % 2 == (0 if k < 10 else 1) and all(ls(co(c) + i, k) != ls(co(c) + i, l) for l in range(k)) for c in range(nC()) for i in range(cn(c)) for k in range(17))
assert all(prod(sg(ls(co(c) + i, k) // 2) for k in range(17)) == 1 and all(sho(co(c) + i, s) == shc(c, s) for s in range(unR())) for c in range(nC()) for i in range(cn(c)))
assert all(ec2(1, c, c) == 0 and ec2(2, c, c) == 0 for c in range(nC()))
@table(nC(), 4)
def crow(c: Nat, b: Nat) -> Real:
    return sum((csc(c) * csc(e) * ec2(0, c, e) / (2 if e == c else 1) if sum(shc(c, s) - shc(e, s) for s in range(unR())) <= 2 else 0) if cstate(e) == b and e <= c else 0 for e in range(nC()))
assert psd(4, lambda a, b: -show(sum(crow(c, b) if cstate(c) == a else 0 for c in range(nC()))) - (1 / 1000000000 if a == b else 0))

assert -108.9581 <= show(LOW)
assert 1.00002 * EU() <= -107.1896
```

The certificate's arrays, by value or by size: lM = 133; lnP = 177; lnR = 91; lnt = 17; lpad: 177; lpc: 177; lpm: 177; lrm: 91; lok: 133; lrad: 133; lbd: 133; ltd: 17; lw: 17; lmx = 6434; lnc = [1046, 887, 584, 339, 221, 98, 21]; lec: 7 × 6434; lce: 7 × 6434; lcn: 7 × 6434; lro: 91; lrn: 91; lC: 91 × 100; ln0 = [5755, 6434, 4353, 2208, 838, 224, 36]; la0: 7 × 6434; lb0: 7 × 6434; lid0: 7 × 177 × 177; ln1 = [6127, 3140, 2664, 822, 444, 56, 16]; la1: 7 × 6434; lb1: 7 × 6434; lid1: 7 × 177 × 177; ln2 = [1712, 1732, 1050, 434, 134, 24, 3]; la2: 7 × 6434; lb2: 7 × 6434; lid2: 7 × 177 × 177; nY = 13459; yb: 13459; yr: 42; yo: 13459; ys: 13459; yd: 3152194; yw = 2076; row2: 3 × 133 × 133; row1: 3 × 133; row0 = 5074; yP = 0.07616874278215759; yZ = 0.0021474610105073027; bn = [1712, 1621, 445, 487, 1732, 1732, 1050, 1022, 434, 434, 134, 122, 24, 24, 3, 1]; bmx = 1732; bp: 16 × 1732; bq: 16 × 1732; bw: 16 × 1732; sS: 16; sZ: 16; kn = 7; kcd: 7; ktd: 7; sn = [1.6290717260690972, 0.6633636294162655, 0.2923851922078095, 0.036778797207090784]; sad = [1.2245320509517852, 0.7317761857897589, 0.5935180993673452, 0.4]; de = 0.00804; vn = [29, 28, 25, 18, 1]; vc: 5 × 50; vtd: 5 × 50; th = [0.33099059842495004, 0.2719922742344001, 0.29299167775985, 0.10399704603080001, 0.0]; rn = 36599; rm: 36600; rg: 4 × 8 × 36600; sig = 0.04000000000000001; ep = [1.05e-06, 9e-07, 6e-07, 1e-06]; kap = [0.052, 0.04, 0.055, 0.033]; un = [426, 209, 124, 63, 29, 10, 0]; bumx = 426; uad: 7 × 426; uc: 7 × 426; nK = 418; fk: 418; fs: 418; fo = [133, 224, 315, 370]; cnt = [91, 91, 55, 30]; Fc: 418 × 426; Uc: 418 × 426; AA: 418 × 418; ….

The calls to `show` printed:

```text
[-0.05178863724520222312910723 +/- 6.13e-27]
0
[0.004128109291794895534964132 +/- 2.22e-28]
[-0.03663812869993370972622503 +/- 8.62e-27]
0
[-0.001943113737576840711157077 +/- 2.60e-28]
0
[-0.001669262240609002821916930 +/- 8.85e-27]
[-0.03429569623391943803353050 +/- 6.23e-27]
0
[0.0001290544830013543185661860 +/- 2.74e-28]
0
[-0.007505071456285665691277715 +/- 2.13e-27]
0
[0.002171629975179660769572139 +/- 2.24e-27]
[-0.0007580200705559596833451933 +/- 5.68e-26]
[-108.9580068764142407910800 +/- 2.37e-23]
```

## Proof

Comments that start with `-->` or `/->` are Lean's own output: what is new in the first goal and its hypotheses before the next tactic, apart from very long entries. In them, … is a subterm that hasn't changed since that goal or hypothesis was last shown.

```lean
-- Left out here: 1383 repetitive declarations (Config, unit, unitOf, …, ax).
section
noncomputable section
namespace W
open QM Numerics Finset Real
local notation "cj" => starRingEnd ℂ
def mo (a b : ℕ) (x : Space) : ℂ := ww x ^ a * cj (ww x) ^ b
def gs (a c : ℝ) (x : Space) : ℝ := exp (-a * ‖x - ax c‖ ^ 2)
lemma nsq (x : Space) : ‖x‖^2 = x 0^2 + x 1^2 + x 2^2 := by
  simp [EuclideanSpace.norm_sq_eq, Fin.sum_univ_three]
lemma csq (z : ℂ) : ‖z‖^2 = z.re^2+z.im^2 := by rw [Complex.sq_norm, Complex.normSq_apply]; ring
lemma nax (x : Space) (c) : ‖x - ax c‖^2 = ‖ww x‖^2 + (x 2 - c)^2 := by
  simp [nsq, csq, ax, ww]
lemma gs_mul {a b : ℝ} (h : 0 < a+b) (A B x) : gs a A x * gs b B x = kab a A b B * gs (a+b) (cen a A b B) x := by
  simp only [gs, kab, cen, ← exp_add, nax]; congr 1; field_simp; ring
lemma gs_trial {a : ℝ} (h : 0 < a) (c) : Trial (gs a c) := by unfold gs; fun_prop (disch := positivity)
lemma gs_slow {a : ℝ} (h : 0 ≤ a) (c) : Slow (gs a c) := by unfold gs; fun_prop (disch := positivity)
lemma sep (F : ℂ → ℂ) (G : ℝ → ℂ) : ∫ x : Space, F (ww x) * G (x 2) = (∫ w, F w) * ∫ z, G z := …  -- left out, as it's proved elsewhere
def pl (a b : ℕ) (p : ℝ) (w : ℂ) : ℂ := w^a * cj w^b * (exp (-p*‖w‖^2) : ℝ)
lemma pl_int (a b) {p : ℝ} (h : 0 < p) : Integrable (pl a b p) := by
  have : Integrable fun w : ℂ => ‖w‖^a*‖w‖^b * exp (-p*‖w‖^2) := by fun_prop (disch := positivity)
  refine this.mono' (Continuous.aestronglyMeasurable (by unfold pl; fun_prop)) (.of_forall fun w => ?_)
  simp [pl, -Complex.ofReal_exp]
lemma pl_eq (a b) {p : ℝ} (h : 0 < p) : ∫ w, pl a b p w = ((if a = b then a.factorial * π / p^(a+1) else 0 : ℝ) : ℂ) := by
  split_ifs with e
  --> e : a = b  ⊢ ∫ (w : ℂ), pl a b p w = ↑(↑a.factorial * π / p ^ (a + 1))
  · subst e
    --> ⊢ ∫ (w : ℂ), pl a a p w = ↑(↑a.factorial * π / p ^ (a + 1))
    have := Complex.integral_rpow_mul_exp_neg_mul_rpow (p := 2) (q := (2*a : ℕ)) (b := p) (by norm_num) (by have := Nat.cast_nonneg (α := ℝ) (2*a); linarith) h
    --> this : ∫ (x : ℂ), ‖x‖ ^ ↑(2 * a) * rexp (-p * ‖x‖ ^ 2) = 2 * π / 2 * p ^ (-(↑(2 * a) + 2) / 2) * Gamma ((↑(2 * a) + 2) / 2)
    rw [show -(((2*a:ℕ):ℝ)+2)/2 = -((a+1:ℕ):ℝ) by push_cast; ring, show (((2*a:ℕ):ℝ)+2)/2 = a+1 by push_cast; /-> ⊢ (2 * ↑a + 2) / 2 = ↑a + 1 -/ ring,
      Gamma_nat_eq_factorial, rpow_neg h.le] at this
    --> this : ∫ (x : ℂ), ‖x‖ ^ ↑(2 * a) * rexp (-p * ‖x‖ ^ 2) = 2 * π / 2 * (p ^ ↑(a + 1))⁻¹ * ↑a.factorial
    simp only [rpow_natCast, rpow_two, pow_mul] at this
    --> this : ∫ (x : ℂ), (‖x‖ ^ 2) ^ a * rexp (-p * ‖x‖ ^ 2) = 2 * π / 2 * (p ^ (a + 1))⁻¹ * ↑a.factorial
    simp only [pl, ← mul_pow, Complex.mul_conj', ← Complex.ofReal_pow, ← Complex.ofReal_mul]
    --> ⊢ ∫ (w : ℂ), ↑((‖w‖ ^ 2) ^ a * rexp (-p * ‖w‖ ^ 2)) = ↑(↑a.factorial * π / p ^ (a + 1))
    rw [integral_complex_ofReal, this]; congr 1; /-> ⊢ 2 * π / 2 * (p ^ (a + 1))⁻¹ * ↑a.factorial = ↑a.factorial * π / p ^ (a + 1) -/ ring
  --> e : ¬a = b  ⊢ ∫ (w : ℂ), pl a b p w = ↑0
  · have hn : (a:ℂ) - b ≠ 0 := sub_ne_zero.2 (by exact_mod_cast e)
    obtain ⟨u, hu⟩ : ∃ u : Circle, (u:ℂ)^a * cj (u:ℂ)^b = -1 := by
      use Circle.exp (π/(a-b))
      --> ⊢ ↑(Circle.exp (π / (↑a - ↑b))) ^ a * cj ↑(Circle.exp (π / (↑a - ↑b))) ^ b = -1
      rw [Circle.coe_exp, ← Complex.exp_conj, ← Complex.exp_nat_mul, ← Complex.exp_nat_mul, ← Complex.exp_add, ← Complex.exp_pi_mul_I]
      --> ⊢ Complex.exp (↑a * (↑(π / (↑a - ↑b)) * Complex.I) + ↑b * cj (↑(π / (↑a - ↑b)) * Complex.I)) = Complex.exp (↑π * Complex.I)
      congr 1; simp; field_simp; /-> ⊢ ↑a + -↑b = ↑a - ↑b -/ ring
    have := (rotation u).measurePreserving.integral_comp (rotation u).toHomeomorph.measurableEmbedding (pl a b p)
    --> this : ∫ (x : ℂ), pl a b p ((rotation u) x) ∂volume = ∫ (y : ℂ), pl a b p y ∂volume
    have k (w) : pl a b p (rotation u w) = - pl a b p w := by
      simp only [pl, rotation_apply, norm_mul, Circle.norm_coe, one_mul, map_mul]
      --> ⊢ (↑u * w) ^ a * (cj ↑u * cj w) ^ b * ↑(rexp (-p * ‖w‖ ^ 2)) = -(w ^ a * cj w ^ b * ↑(rexp (-p * ‖w‖ ^ 2)))
      linear_combination (w^a * cj w^b * (exp (-p*‖w‖^2) : ℝ)) * hu
    simp only [k, integral_neg] at this
    --> this : -∫ (a_1 : ℂ), pl a b p a_1 ∂volume = ∫ (a_1 : ℂ), pl a b p a_1 ∂volume
    push_cast; /-> ⊢ ∫ (w : ℂ), pl a b p w = 0 -/ linear_combination -this/2
lemma pl_sh (a b : ℕ) {p : ℝ} (h : 0 < p) (c : ℂ) : ∫ w : ℂ, w^a * cj w^b * (exp (-p*‖w-c‖^2) : ℝ) =
    ∑ j ∈ range (a+1), ((a.choose j * b.choose j * (j.factorial * π / p^(j+1)) : ℝ) : ℂ) * (c^(a-j) * cj c^(b-j)) := by
  rw [← integral_add_right_eq_self _ c]
  --> ⊢ ∫ (x : ℂ), (x + c) ^ a * cj (x + c) ^ b * ↑(rexp (-p * ‖x + c - c‖ ^ 2)) ∂volume = …
  have k (w : ℂ) : (w+c)^a * cj (w+c)^b * (exp (-p*‖w+c-c‖^2) : ℝ) = ∑ j ∈ range (a+1), ∑ k ∈ range (b+1), (a.choose j * b.choose k * (c^(a-j) * cj c^(b-k))) * pl j k p w := by
    rw [map_add, add_pow, add_pow, sum_mul_sum]; simp only [sum_mul, pl, add_sub_cancel_right]
    --> ⊢ ∑ x ∈ range (a + 1), ∑ i ∈ range (b + 1), w ^ x * c ^ (a - x) * ↑(a.choose x) * (cj w ^ i * cj c ^ (b - i) * ↑(b.choose i)) * ↑(rexp (-p * ‖w‖ ^ 2)) = ∑ j ∈ range (a + 1), ∑ k ∈ range (b + 1), … * (w ^ j * cj w ^ k * ↑(rexp (-p * ‖w‖ ^ 2)))
    congr! 2; /-> a✝¹ : x✝¹ ∈ range (a + 1);  a✝ : x✝ ∈ range (b + 1)  ⊢ w ^ x✝¹ * c ^ (a - x✝¹) * ↑(a.choose x✝¹) * (cj w ^ x✝ * cj c ^ (b - x✝) * ↑(b.choose x✝)) * ↑(rexp (-p * ‖w‖ ^ 2)) = ↑(a.choose x✝¹) * ↑(b.choose x✝) * (c ^ (a - x✝¹) * cj c ^ (b - x✝)) * (w ^ x✝¹ * cj w ^ x✝ * ↑(rexp (-p * ‖w‖ ^ 2))) -/ ring
  simp only [k]
  --> ⊢ ∫ (x : ℂ), ∑ j ∈ range (a + 1), ∑ k ∈ range (b + 1), ↑(a.choose j) * ↑(b.choose k) * (c ^ (a - j) * cj c ^ (b - k)) * pl j k p x ∂volume = …
  rw [integral_finsetSum _ fun j _ => integrable_finsetSum _ fun k _ => (pl_int j k h).const_mul _]
  --> ⊢ ∑ i ∈ range (a + 1), ∫ (a_1 : ℂ), ∑ i_1 ∈ range (b + 1), ↑(a.choose i) * ↑(b.choose i_1) * (c ^ (a - i) * cj c ^ (b - i_1)) * pl i i_1 p a_1 = …
  congr! 1 with j
  --> j : ℕ;  a✝ : j ∈ range (a + 1)
  --> ⊢ ∫ (a_1 : ℂ), ∑ i ∈ range (b + 1), ↑(a.choose j) * ↑(b.choose i) * (c ^ (a - j) * cj c ^ (b - i)) * pl j i p a_1 = …
  rw [integral_finsetSum _ fun k _ => (pl_int j k h).const_mul _]
  --> ⊢ ∑ i ∈ range (b + 1), ∫ (a_1 : ℂ), … = …
  simp only [integral_const_mul, pl_eq _ _ h]
  --> ⊢ ∑ x ∈ range (b + 1), ↑(a.choose j) * ↑(b.choose x) * (c ^ (a - j) * cj c ^ (b - x)) * ↑(if j = x then ↑j.factorial * π / p ^ (j + 1) else 0) = …
  rw [sum_eq_single j]
  --> ⊢ ↑(a.choose j) * ↑(b.choose j) * (c ^ (a - j) * cj c ^ (b - j)) * ↑(if j = j then ↑j.factorial * π / p ^ (j + 1) else 0) = …
  · simp; /-> ⊢ … * (↑j.factorial * ↑π / ↑p ^ (j + 1)) = ↑(a.choose j) * ↑(b.choose j) * (↑j.factorial * ↑π / ↑p ^ (j + 1)) * (c ^ (a - j) * cj c ^ (b - j)) -/ ring
  --> ⊢ ∀ b_1 ∈ range (b + 1), b_1 ≠ j → ↑(a.choose j) * ↑(b.choose b_1) * (c ^ (a - j) * cj c ^ (b - b_1)) * ↑(if j = b_1 then ↑j.factorial * π / p ^ (j + 1) else 0) = 0
  · intro k _ e; /-> k : ℕ;  a✝ : k ∈ range (b + 1);  e : k ≠ j  ⊢ ↑(a.choose j) * ↑(b.choose k) * (c ^ (a - j) * cj c ^ (b - k)) * ↑(if j = k then ↑j.factorial * π / p ^ (j + 1) else 0) = 0 -/ simp [e.symm]
  --> ⊢ j ∉ range (b + 1) → ↑(a.choose j) * ↑(b.choose j) * (c ^ (a - j) * cj c ^ (b - j)) * ↑(if j = j then ↑j.factorial * π / p ^ (j + 1) else 0) = 0
  · intro e; /-> e : j ∉ range (b + 1) -/ simp [Nat.choose_eq_zero_of_lt (show b < j by simpa using e)]
def zm (j : ℕ) (p : ℝ) : ℝ := ∫ z : ℝ, z^j * exp (-p*z^2)
lemma zm0 (p) : zm 0 p = √(π/p) := by simpa [zm] using integral_gaussian p
lemma zms (j : ℕ) {p : ℝ} (h : 0 < p) : zm (j+1) p = j * zm (j-1) p / (2*p) := by
  have I (j : ℕ) : Integrable fun z : ℝ => z^j * exp (-p*z^2) := by
    simpa using integrable_rpow_mul_exp_neg_mul_sq h (s := j) (by have := Nat.cast_nonneg (α := ℝ) j; /-> this : 0 ≤ ↑j  ⊢ -1 < ↑j -/ linarith)
  have := integral_eq_zero_of_hasDerivAt_of_integrable (f' := fun z : ℝ => j*(z^(j-1) * exp (-p*z^2)) - 2*p*(z^(j+1) * exp (-p*z^2)))
    (fun z => ((hasDerivAt_pow j z).fun_mul ((hasDerivAt_pow 2 z).const_mul (-p)).exp).congr_deriv (by simp; ring)) (((I _).const_mul _).sub ((I _).const_mul _)) (I j)
  --> this : ∫ (x : ℝ), ↑j * (x ^ (j - 1) * rexp (-p * x ^ 2)) - 2 * p * (x ^ (j + 1) * rexp (-p * x ^ 2)) = 0
  rw [integral_sub ((I _).const_mul _) ((I _).const_mul _), integral_const_mul, integral_const_mul] at this
  --> this : (↑j * ∫ (a : ℝ), a ^ (j - 1) * rexp (-p * a ^ 2)) - 2 * p * ∫ (a : ℝ), a ^ (j + 1) * rexp (-p * a ^ 2) = 0
  rw [eq_div_iff (by positivity)]; unfold zm; /-> ⊢ (∫ (z : ℝ), z ^ (j + 1) * rexp (-p * z ^ 2)) * (2 * p) = ↑j * ∫ (z : ℝ), z ^ (j - 1) * rexp (-p * z ^ 2) -/ linarith
lemma mom (a b j : ℕ) {p : ℝ} (h : 0 < p) (c) : ∫ x, mo a b x * ((x 2 - c)^j * gs p c x : ℝ) =
    (((if a = b then a.factorial * π / p^(a+1) else 0) * zm j p : ℝ) : ℂ) := by
  rw [Complex.ofReal_mul, ← pl_eq a b h, zm, ← integral_sub_right_eq_self (fun z : ℝ => z^j * exp (-p*z^2)) c, ← integral_complex_ofReal, ← sep]
  --> ⊢ … = ∫ (x : Space), pl a b p (ww x) * ↑((x.ofLp 2 - c) ^ j * rexp (-p * (x.ofLp 2 - c) ^ 2))
  congr 1; ext x; simp only [mo, pl, gs, nax, mul_add, exp_add, Complex.ofReal_mul]; /-> x : Space  ⊢ ww x ^ a * cj (ww x) ^ b * (↑((x.ofLp 2 - c) ^ j) * (↑(rexp (-p * ‖ww x‖ ^ 2)) * ↑(rexp (-p * (x.ofLp 2 - c) ^ 2)))) = ww x ^ a * cj (ww x) ^ b * ↑(rexp (-p * ‖ww x‖ ^ 2)) * (↑((x.ofLp 2 - c) ^ j) * ↑(rexp (-p * (x.ofLp 2 - c) ^ 2))) -/ ring
@[fun_prop] lemma ww_cont : Continuous ww := by
  unfold ww; simp only [Complex.mk_eq_add_mul_I]; fun_prop
lemma wp_t (a : ℕ) : Tempered (fun x => (ww x^a).re) ∧ Tempered (fun x => (ww x^a).im) := by
  induction a with
  --> ⊢ (Tempered fun x => (ww x ^ 0).re) ∧ Tempered fun x => (ww x ^ 0).im
  | zero => simp only [pow_zero]; /-> ⊢ (Tempered fun x => Complex.re 1) ∧ Tempered fun x => Complex.im 1 -/ constructor <;> fun_prop
  | succ n ih =>
    --> n : ℕ;  ih : (Tempered fun x => (ww x ^ n).re) ∧ Tempered fun x => (ww x ^ n).im
    --> ⊢ (Tempered fun x => (ww x ^ (n + 1)).re) ∧ Tempered fun x => (ww x ^ (n + 1)).im
    have a : Tempered fun x : Space => x 0 := by fun_prop
    have b : Tempered fun x : Space => x 1 := by fun_prop
    exact ⟨(ih.1.mul a).sub (ih.2.mul b), (ih.1.mul b).add (ih.2.mul a)⟩
lemma mo_t (a b) : Tempered (fun x => (mo a b x).re) ∧ Tempered (fun x => (mo a b x).im) := by
  simp only [mo, ← map_pow, Complex.mul_re, Complex.mul_im, Complex.conj_re, Complex.conj_im]
  --> ⊢ (Tempered fun x => (ww x ^ a).re * (ww x ^ b).re - (ww x ^ a).im * -(ww x ^ b).im) ∧ Tempered fun x => (ww x ^ a).re * -(ww x ^ b).im + (ww x ^ a).im * (ww x ^ b).re
  have a := wp_t a; have b := wp_t b
  --> a : (Tempered fun x => (ww x ^ a✝).re) ∧ Tempered fun x => (ww x ^ a✝).im
  --> b : (Tempered fun x => (ww x ^ b✝).re) ∧ Tempered fun x => (ww x ^ b✝).im
  --> ⊢ (Tempered fun x => (ww x ^ a✝).re * (ww x ^ b✝).re - (ww x ^ a✝).im * -(ww x ^ b✝).im) ∧ Tempered fun x => (ww x ^ a✝).re * -(ww x ^ b✝).im + (ww x ^ a✝).im * (ww x ^ b✝).re
  exact ⟨(a.1.mul b.1).sub (a.2.mul b.2.neg), (a.1.mul b.2.neg).add (a.2.mul b.1)⟩
lemma mo_int (a b) {f : Space → ℝ} (h : Trial f) : Integrable fun x => mo a b x * f x := by
  obtain ⟨h1, h2⟩ := mo_t a b
  --> h1 : Tempered fun x => (mo a b x).re;  h2 : Tempered fun x => (mo a b x).im
  refine Integrable.re_im_iff.1 ⟨?_, ?_⟩
  --> ⊢ Integrable (fun x => RCLike.re (mo a b x * ↑(f x))) volume
  · simpa [mul_comm] using (h.mul_tempered h1).integrable
  --> ⊢ Integrable (fun x => RCLike.im (mo a b x * ↑(f x))) volume
  · simpa [mul_comm] using (h.mul_tempered h2).integrable
lemma mo_mul (a b c d x) : mo a b x * mo c d x = mo (a+c) (b+d) x := by unfold mo; ring
lemma mo_cj (a b x) : cj (mo a b x) = mo b a x := by simp [mo, mul_comm]
def II (q : ℝ → ℝ) (F G : Space → ℂ) : ℂ := ∫ z : Space × Space, (q ‖z.1-z.2‖ : ℂ) * (F z.1 * G z.2)
def Bd (q : ℝ → ℝ) : Prop := Continuous q ∧ ∃ C, ∀ r, |q r| ≤ C
lemma Bd.int {q} (h : Bd q) {F G : Space → ℂ} (hF : Integrable F) (hG : Integrable G) :
    Integrable fun z : Space × Space => (q ‖z.1-z.2‖ : ℂ) * (F z.1 * G z.2) := by
  obtain ⟨h, C, hC⟩ := h
  --> h : Continuous q;  C : ℝ;  hC : ∀ (r : ℝ), |q r| ≤ C
  exact (hF.mul_prod hG).bdd_mul (c := C) (Continuous.aestronglyMeasurable (by fun_prop)) (.of_forall fun z => by simpa using hC _)
lemma bd_g {t : ℝ} (h : 0 ≤ t) : Bd fun r => exp (-t*r^2) := ⟨by fun_prop, 1, fun r => by simp; /-> ⊢ 0 ≤ t * r ^ 2 -/ positivity⟩
def GS (n : ℕ) (c t : ℕ → ℝ) (r : ℝ) : ℝ := ∑ j ∈ range n, c j * exp (-t j*r^2)
lemma bd_GS {n c t} (h : ∀ j < n, 0 ≤ t j) : Bd (GS n c t) := ⟨by unfold GS; fun_prop, ∑ j ∈ range n, |c j|, fun r =>
  (abs_sum_le_sum_abs _ _).trans (sum_le_sum fun j hj => by
    have := h j (mem_range.1 hj)
    rw [abs_mul]; exact mul_le_of_le_one_right (abs_nonneg _) (by simp; positivity))⟩
lemma II_comm (q F G) : II q F G = II q G F := by
  unfold II; rw [Measure.volume_eq_prod, ← integral_prod_swap]; simp [norm_sub_rev, mul_comm]
lemma II_cj (q F G) : cj (II q F G) = II q (fun x => cj (F x)) (fun x => cj (G x)) := by
  simp [II, ← integral_conj]
def pg (a b : ℕ) (p P : ℝ) (x : Space) : ℂ := mo a b x * gs p P x
lemma pg_int (a b) {p : ℝ} (h : 0 < p) (P) : Integrable (pg a b p P) := mo_int a b (gs_trial h P)
lemma conv (c d : ℕ) {q t : ℝ} (hq : 0 < q) (ht : 0 ≤ t) (Q) (x : Space) :
    ∫ y, ((exp (-t*‖x-y‖^2) : ℝ) : ℂ) * pg c d q Q y = ∑ j ∈ range (c+1),
      ((c.choose j * d.choose j * (j.factorial * π / (q+t)^(j+1)) * (t/(q+t))^((c-j)+(d-j)) * √(π/(q+t)) : ℝ) : ℂ) * pg (c-j) (d-j) (q*t/(q+t)) Q x := by
  have h : 0 < q+t := by positivity
  have k (y : Space) : exp (-t*‖x-y‖^2) * gs q Q y = gs (q*t/(q+t)) Q x * exp (-(q+t)*‖ww y - (t/(q+t) : ℝ) * ww x‖^2) * exp (-(q+t)*(y 2 - cen q Q t (x 2))^2) := by
    simp only [gs, ← exp_add, nax]; congr 1
    --> ⊢ -t * ‖x - y‖ ^ 2 + -q * (‖ww y‖ ^ 2 + (y.ofLp 2 - Q) ^ 2) = -(q * t / (q + t)) * (‖ww x‖ ^ 2 + (x.ofLp 2 - Q) ^ 2) + -(q + t) * ‖ww y - ↑(t / (q + t)) * ww x‖ ^ 2 + -(q + t) * …
    simp [nsq, csq, ww, cen, -Complex.ofReal_div]; field_simp; /-> ⊢ (-(t * ((x.ofLp 0 - y.ofLp 0) ^ 2 + (x.ofLp 1 - y.ofLp 1) ^ 2 + (x.ofLp 2 - y.ofLp 2) ^ 2)) + -(q * (y.ofLp 0 ^ 2 + y.ofLp 1 ^ 2 + (y.ofLp 2 - Q) ^ 2))) * (q + t) ^ 2 = -(t * q * (q + t) * (x.ofLp 0 ^ 2 + x.ofLp 1 ^ 2 + (x.ofLp 2 - Q) ^ 2)) + (-t + -q) * ((y.ofLp 0 * (q + t) - t * x.ofLp 0) ^ 2 + (y.ofLp 1 * (q + t) - t * x.ofLp 1) ^ 2) + (-t + -q) * (y.ofLp 2 * (q + t) - (q * Q + t * x.ofLp 2)) ^ 2 -/ ring
  have := sep (fun w => w^c * cj w^d * (exp (-(q+t)*‖w - (t/(q+t) : ℝ) * ww x‖^2) : ℝ)) (fun z => (exp (-(q+t)*(z - cen q Q t (x 2))^2) : ℝ))
  --> this : ∫ (x_1 : Space), ww x_1 ^ c * cj (ww x_1) ^ d * ↑(rexp (-(q + t) * ‖ww x_1 - ↑(t / (q + t)) * ww x‖ ^ 2)) * ↑(rexp (-(q + t) * (x_1.ofLp 2 - cen q Q t (x.ofLp 2)) ^ 2)) = (∫ (w : ℂ), w ^ c * cj w ^ d * ↑(rexp (-(q + t) * ‖w - ↑(t / (q + t)) * ww x‖ ^ 2))) * ∫ (z : ℝ), ↑(rexp (-(q + t) * (z - cen q Q t (x.ofLp 2)) ^ 2))
  rw [pl_sh _ _ h, integral_complex_ofReal, integral_sub_right_eq_self (fun z : ℝ => exp (-(q+t)*z^2)), integral_gaussian] at this
  --> this : … = (∑ j ∈ range (c + 1), ↑(↑(c.choose j) * ↑(d.choose j) * (↑j.factorial * π / (q + t) ^ (j + 1))) * ((↑(t / (q + t)) * ww x) ^ (c - j) * cj (↑(t / (q + t)) * ww x) ^ (d - j))) * ↑√(π / (q + t))
  have := congrArg ((gs (q*t/(q+t)) Q x : ℂ) * ·) this
  --> this : ↑(gs (q * t / (q + t)) Q x) * … = ↑(gs (q * t / (q + t)) Q x) * (… * ↑√(π / (q + t)))
  simp only [← integral_const_mul, sum_mul, mul_sum] at this
  --> this : ∫ (a : Space), ↑(gs (q * t / (q + t)) Q x) * (ww a ^ c * cj (ww a) ^ d * ↑(rexp (-(q + t) * ‖ww a - ↑(t / (q + t)) * ww x‖ ^ 2)) * ↑(rexp (-(q + t) * (a.ofLp 2 - cen q Q t (x.ofLp 2)) ^ 2))) = ∑ i ∈ range (c + 1), ↑(gs (q * t / (q + t)) Q x) * (↑(↑(c.choose i) * ↑(d.choose i) * (↑i.factorial * π / (q + t) ^ (i + 1))) * ((↑(t / (q + t)) * ww x) ^ (c - i) * cj (↑(t / (q + t)) * ww x) ^ (d - i)) * ↑√(π / (q + t)))
  refine Eq.trans ?_ (this.trans ?_)
  --> ⊢ … = ∫ (a : Space), ↑(gs (q * t / (q + t)) Q x) * (ww a ^ c * cj (ww a) ^ d * ↑(rexp (-(q + t) * ‖ww a - ↑(t / (q + t)) * ww x‖ ^ 2)) * ↑(rexp (-(q + t) * (a.ofLp 2 - cen q Q t (x.ofLp 2)) ^ 2)))
  · congr 1; ext y
    --> y : Space
    --> ⊢ … = ↑(gs (q * t / (q + t)) Q x) * (ww y ^ c * cj (ww y) ^ d * ↑(rexp (-(q + t) * ‖ww y - ↑(t / (q + t)) * ww x‖ ^ 2)) * ↑(rexp (-(q + t) * (y.ofLp 2 - cen q Q t (x.ofLp 2)) ^ 2)))
    have := congrArg Complex.ofReal (k y)
    --> this : ↑(rexp (-t * ‖x - y‖ ^ 2) * gs q Q y) = ↑(gs (q * t / (q + t)) Q x * rexp (-(q + t) * ‖ww y - ↑(t / (q + t)) * ww x‖ ^ 2) * rexp (-(q + t) * (y.ofLp 2 - cen q Q t (x.ofLp 2)) ^ 2))
    simp only [Complex.ofReal_mul, pg, mo] at this ⊢
    --> this : ↑(rexp (-t * ‖x - y‖ ^ 2)) * ↑(gs q Q y) = ↑(gs (q * t / (q + t)) Q x) * ↑(rexp …) * ↑(rexp …)
    --> ⊢ ↑(rexp (-t * ‖x - y‖ ^ 2)) * (ww y ^ c * cj (ww y) ^ d * ↑(gs q Q y)) = …
    linear_combination (ww y^c * cj (ww y)^d) * this
  --> ⊢ ∑ i ∈ range (c + 1), ↑(gs (q * t / (q + t)) Q x) * (↑(↑(c.choose i) * ↑(d.choose i) * (↑i.factorial * π / (q + t) ^ (i + 1))) * ((↑(t / (q + t)) * ww x) ^ (c - i) * cj (↑(t / (q + t)) * ww x) ^ (d - i)) * ↑√(π / (q + t))) = …
  · congr! 1; simp only [pg, mo, map_mul, Complex.conj_ofReal, Complex.ofReal_mul, Complex.ofReal_pow]; ring
lemma II_g (a b c d : ℕ) {p q t : ℝ} (hp : 0 < p) (hq : 0 < q) (ht : 0 ≤ t) (P Q) :
    II (fun r => exp (-t*r^2)) (pg a b p P) (pg c d q Q) = ((if a+c = b+d then pref a c d p q t * exp (expo p q t * (P-Q)^2) else 0 : ℝ) : ℂ) := by
  have h : 0 < p + q*t/(q+t) := by positivity
  have k (e f x) (z : ℂ) : pg a b p P x * (z * pg e f (q*t/(q+t)) Q x) = z * kab p P (q*t/(q+t)) Q * pg (a+e) (b+f) (p+q*t/(q+t)) (cen p P (q*t/(q+t)) Q) x := by
    have := congrArg Complex.ofReal (gs_mul h P Q x)
    --> this : ↑(gs p P x * gs (q * t / (q + t)) Q x) = ↑(kab p P (q * t / (q + t)) Q * gs (p + q * t / (q + t)) (cen p P (q * t / (q + t)) Q) x)
    simp only [Complex.ofReal_mul, pg, ← mo_mul] at this ⊢
    --> this : ↑(gs p P x) * ↑(gs (q * t / (q + t)) Q x) = ↑(kab p P (q * t / (q + t)) Q) * ↑(gs (p + q * t / (q + t)) (cen p P (q * t / (q + t)) Q) x)
    --> ⊢ mo a b x * ↑(gs p P x) * (z * (mo e f x * ↑(gs (q * t / (q + t)) Q x))) = z * ↑(kab p P (q * t / (q + t)) Q) * (mo a b x * mo e f x * ↑(gs (p + q * t / (q + t)) (cen p P (q * t / (q + t)) Q) x))
    linear_combination z * mo a b x * mo e f x * this
  rw [II, Measure.volume_eq_prod, integral_prod _ ((bd_g ht).int (pg_int a b hp P) (pg_int c d hq Q))]
  --> ⊢ ∫ (x : Space) (y : Space), ↑(rexp (-t * ‖(x, y).1 - (x, y).2‖ ^ 2)) * (pg a b p P (x, y).1 * pg c d q Q (x, y).2) = …
  simp only [mul_left_comm _ (pg a b p P _), integral_const_mul, conv c d hq ht]
  --> ⊢ ∫ (x : Space), pg a b p P x * ∑ j ∈ range (c + 1), ↑(↑(c.choose j) * ↑(d.choose j) * (↑j.factorial * π / (q + t) ^ (j + 1)) * (t / (q + t)) ^ (c - j + (d - j)) * √(π / (q + t))) * pg (c - j) (d - j) (q * t / (q + t)) Q x = …
  simp only [mul_sum, k]
  --> ⊢ ∫ (x : Space), ∑ x_1 ∈ range (c + 1), ↑(↑(c.choose x_1) * ↑(d.choose x_1) * (↑x_1.factorial * π / (q + t) ^ (x_1 + 1)) * (t / (q + t)) ^ (c - x_1 + (d - x_1)) * √(π / (q + t))) * ↑(kab p P (q * t / (q + t)) Q) * pg (a + (c - x_1)) (b + (d - x_1)) (p + q * t / (q + t)) (cen p P (q * t / (q + t)) Q) x = …
  rw [integral_finsetSum _ fun j _ => (pg_int _ _ h _).const_mul _]
  --> ⊢ ∑ i ∈ range (c + 1), ∫ (a_1 : Space), ↑(↑(c.choose i) * ↑(d.choose i) * (↑i.factorial * π / (q + t) ^ (i + 1)) * (t / (q + t)) ^ (c - i + (d - i)) * √(π / (q + t))) * ↑(kab p P (q * t / (q + t)) Q) * pg (a + (c - i)) (b + (d - i)) (p + q * t / (q + t)) (cen p P (q * t / (q + t)) Q) a_1 = …
  have m (a b c) := mom a b 0 h c
  --> m : ∀ (a b : ℕ) (c : ℝ), ∫ (x : Space), mo a b x * ↑((x.ofLp 2 - c) ^ 0 * gs (p + q * t / (q + t)) c x) = ↑((if a = b then ↑a.factorial * π / (p + q * t / (q + t)) ^ (a + 1) else 0) * zm 0 (p + q * t / (q + t)))
  simp only [pow_zero, one_mul, zm0] at m
  --> m : ∀ (a b : ℕ) (c : ℝ), ∫ (x : Space), mo a b x * ↑(gs (p + q * t / (q + t)) c x) = ↑(… * √(π / (p + q * t / (q + t))))
  simp only [integral_const_mul, pg, m, ← Complex.ofReal_mul, ← Complex.ofReal_sum]
  --> ⊢ ↑(∑ i ∈ range (c + 1), … * √(π / (q + t)) * kab p P (q * t / (q + t)) Q * ((if a + (c - i) = b + (d - i) then ↑(a + (c - i)).factorial * π / (p + q * t / (q + t)) ^ (a + (c - i) + 1) else 0) * √(π / (p + q * t / (q + t))))) = …
  congr 1
  --> ⊢ ∑ i ∈ range (c + 1), … = if a + c = b + d then … else 0
  have e1 : kab p P (q*t/(q+t)) Q = exp (expo p q t * (P-Q)^2) := by
    unfold kab expo; congr 3; field_simp; /-> ⊢ t * (p * q + t * (p + q)) = t * (p * (q + t) + q * t) -/ ring
  have e2 : √(π/(q+t)) * √(π/(p+q*t/(q+t))) = π * √(1/(q+t) * (1/(p+q*t/(q+t)))) := by
    rw [← sqrt_mul (by positivity), show π/(q+t) * (π/(p+q*t/(q+t))) = π^2 * (1/(q+t) * (1/(p+q*t/(q+t)))) by ring, sqrt_mul (by positivity), sqrt_sq pi_pos.le]
  split_ifs with e
  --> e : a + c = b + d
  --> ⊢ ∑ i ∈ range (c + 1), ↑(c.choose i) * ↑(d.choose i) * (↑i.factorial * π / (q + t) ^ (i + 1)) * (t / (q + t)) ^ (c - i + (d - i)) * √(π / (q + t)) * kab p P (q * t / (q + t)) Q * ((if a + (c - i) = b + (d - i) then ↑(a + (c - i)).factorial * π / (p + q * t / (q + t)) ^ (a + (c - i) + 1) else 0) * √(π / (p + q * t / (q + t)))) = pref a c d p q t * rexp (expo p q t * (P - Q) ^ 2)
  · simp only [pref, mul_sum, sum_mul]
    --> ⊢ … = ∑ i ∈ range (c + 1), π ^ 3 * √(1 / (q + t) * (1 / (p + q * t * (1 / (q + t))))) * (↑(c.choose i) * ↑(d.choose i) * ↑i.factorial * (1 / (q + t)) ^ (i + 1) * (t * (1 / (q + t))) ^ (c - i + (d - i)) * ↑(a + (c - i)).factorial * (1 / (p + q * t * (1 / (q + t)))) ^ (a + (c - i) + 1)) * rexp (expo p q t * (P - Q) ^ 2)
    refine sum_congr rfl fun j hj => ?_
    --> j : ℕ;  hj : j ∈ range (c + 1)  ⊢ (long)
    by_cases l : d < j
    --> l : d < j  ⊢ (long)
    · simp [Nat.choose_eq_zero_of_lt l]
    --> l : ¬d < j  ⊢ (long)
    rw [if_pos (by grind), e1, mul_one_div (q*t), mul_one_div t, one_div_pow, one_div_pow]
    generalize p+q*t/(q+t) = v at *
    --> v : ℝ;  h : 0 < v
    --> k : ∀ (e f : ℕ) (x : Space) (z : ℂ), … = z * ↑(kab p P (q * t / (q + t)) Q) * pg (a + e) (b + f) v (cen p P (q * t / (q + t)) Q) x
    --> m : ∀ (a b : ℕ) (c : ℝ), ∫ (x : Space), mo a b x * ↑(gs v c x) = ↑((if a = b then ↑a.factorial * π / v ^ (a + 1) else 0) * √(π / v))
    --> e2 : √(π / (q + t)) * √(π / v) = π * √(1 / (q + t) * (1 / v))  ⊢ (long)
    generalize q+t = u at *
    --> u : ℝ;  e1 : kab p P (q * t / u) Q = rexp (expo p q t * (P - Q) ^ 2)
    --> k : ∀ (e f : ℕ) (x : Space) (z : ℂ), pg a b p P x * (z * pg e f (q * t / u) Q x) = z * ↑(kab p P (q * t / u) Q) * pg (a + e) (b + f) v (cen p P (q * t / u) Q) x
    --> e2 : √(π / u) * √(π / v) = π * √(1 / u * (1 / v))  ⊢ (long)
    linear_combination (c.choose j * d.choose j * (j.factorial * π / u^(j+1)) * (t/u)^((c-j)+(d-j)) * exp (expo p q t * (P-Q)^2) * (a+(c-j)).factorial * π / v^(a+(c-j)+1)) * e2
  --> e : ¬a + c = b + d
  --> ⊢ ∑ i ∈ range (c + 1), ↑(c.choose i) * ↑(d.choose i) * (↑i.factorial * π / (q + t) ^ (i + 1)) * (t / (q + t)) ^ (c - i + (d - i)) * √(π / (q + t)) * kab p P (q * t / (q + t)) Q * ((if a + (c - i) = b + (d - i) then ↑(a + (c - i)).factorial * π / (p + q * t / (q + t)) ^ (a + (c - i) + 1) else 0) * √(π / (p + q * t / (q + t)))) = 0
  · refine sum_eq_zero fun j hj => ?_
    --> j : ℕ;  hj : j ∈ range (c + 1)
    --> ⊢ ↑(c.choose j) * ↑(d.choose j) * (↑j.factorial * π / (q + t) ^ (j + 1)) * (t / (q + t)) ^ (c - j + (d - j)) * √(π / (q + t)) * kab p P (q * t / (q + t)) Q * ((if a + (c - j) = b + (d - j) then ↑(a + (c - j)).factorial * π / (p + q * t / (q + t)) ^ (a + (c - j) + 1) else 0) * √(π / (p + q * t / (q + t)))) = 0
    by_cases l : d < j
    --> l : d < j
    · simp [Nat.choose_eq_zero_of_lt l]
    --> l : ¬d < j
    rw [if_neg (by grind)]; /-> ⊢ … * (0 * √(π / (p + q * t / (q + t)))) = 0 -/ simp
def JJ (n : ℕ) (w t : ℕ → ℝ) (a b c d : ℕ) (p P q Q : ℝ) : ℝ :=
  if a+c = b+d then ∑ j ∈ range n, w j * pref a c d p q (t j) * exp (expo p q (t j) * (P-Q)^2) else 0
lemma II_G {n w t} (h : ∀ j < n, 0 ≤ t j) (a b c d : ℕ) {p q : ℝ} (hp : 0 < p) (hq : 0 < q) (P Q) :
    II (GS n w t) (pg a b p P) (pg c d q Q) = JJ n w t a b c d p P q Q := by
  simp only [II, GS, Complex.ofReal_sum, sum_mul, Complex.ofReal_mul, mul_assoc]
  --> ⊢ ∫ (z : Space × Space), ∑ x ∈ range n, ↑(w x) * (↑(rexp (-t x * ‖z.1 - z.2‖ ^ 2)) * (pg a b p P z.1 * pg c d q Q z.2)) = ↑(JJ n w t a b c d p P q Q)
  rw [integral_finsetSum _ fun j hj => ((bd_g (h j (mem_range.1 hj))).int (pg_int a b hp P) (pg_int c d hq Q)).const_mul _]
  --> ⊢ ∑ i ∈ range n, ∫ (a_1 : Space × Space), ↑(w i) * (↑(rexp (-t i * ‖a_1.1 - a_1.2‖ ^ 2)) * (pg a b p P a_1.1 * pg c d q Q a_1.2)) = ↑(JJ n w t a b c d p P q Q)
  simp only [integral_const_mul]
  --> ⊢ ∑ x ∈ range n, ↑(w x) * ∫ (a_1 : Space × Space), ↑(rexp (-t x * ‖a_1.1 - a_1.2‖ ^ 2)) * … = ↑(JJ n w t a b c d p P q Q)
  refine (sum_congr rfl fun j hj => congrArg _ (II_g a b c d hp hq (h j (mem_range.1 hj)) P Q)).trans ?_
  --> ⊢ ∑ j ∈ range n, ↑(w j) * ↑(if a + c = b + d then pref a c d p q (t j) * rexp (expo p q (t j) * (P - Q) ^ 2) else 0) = ↑(JJ n w t a b c d p P q Q)
  unfold JJ; /-> ⊢ … = ↑(if a + c = b + d then ∑ j ∈ range n, w j * pref a c d p q (t j) * rexp (expo p q (t j) * (P - Q) ^ 2) else 0) -/ split_ifs <;> simp [mul_assoc]
lemma JJ_sw {n w t} (h : ∀ j < n, 0 ≤ t j) (a b c d : ℕ) {p q : ℝ} (hp : 0 < p) (hq : 0 < q) (P Q) :
    JJ n w t a b c d p P q Q = JJ n w t c d a b q Q p P := by
  apply Complex.ofReal_injective; /-> ⊢ ↑(JJ n w t a b c d p P q Q) = ↑(JJ n w t c d a b q Q p P) -/ rw [← II_G h _ _ _ _ hp hq, ← II_G h _ _ _ _ hq hp, II_comm]
lemma JJ_cj {n w t} (h : ∀ j < n, 0 ≤ t j) (a b c d : ℕ) {p q : ℝ} (hp : 0 < p) (hq : 0 < q) (P Q) :
    JJ n w t a b c d p P q Q = JJ n w t b a d c p P q Q := by
  apply Complex.ofReal_injective; rw [← Complex.conj_ofReal, ← II_G h _ _ _ _ hp hq, ← II_G h _ _ _ _ hp hq, II_cj]
  --> ⊢ (II (GS n w t) (fun x => cj (pg a b p P x)) fun x => cj (pg c d q Q x)) = II (GS n w t) (pg b a p P) (pg d c q Q)
  simp only [pg, map_mul, mo_cj, Complex.conj_ofReal]; /-> ⊢ (II (GS n w t) (fun x => mo b a x * ↑(gs p P x)) fun x => mo d c x * ↑(gs q Q x)) = … -/ rfl
lemma II_sum {q} (h : Bd q) {ι} (s t : Finset ι) (c d : ι → ℂ) {F G : ι → Space → ℂ} (hF : ∀ i ∈ s, Integrable (F i)) (hG : ∀ i ∈ t, Integrable (G i)) :
    II q (fun x => ∑ i ∈ s, c i * F i x) (fun x => ∑ i ∈ t, d i * G i x) = ∑ i ∈ s, ∑ j ∈ t, c i * d j * II q (F i) (G j) := by
  rw [← sum_product']; simp only [II, ← integral_const_mul]
  --> ⊢ ∫ (z : Space × Space), ↑(q ‖z.1 - z.2‖) * ((∑ i ∈ s, c i * F i z.1) * ∑ i ∈ t, d i * G i z.2) = ∑ x ∈ s ×ˢ t, ∫ (a : Space × Space), c x.1 * d x.2 * (↑(q ‖a.1 - a.2‖) * (F x.1 a.1 * G x.2 a.2))
  rw [← integral_finsetSum _ fun j hj => (h.int (hF _ (mem_product.1 hj).1) (hG _ (mem_product.1 hj).2)).const_mul _]
  --> ⊢ … = ∫ (a : Space × Space), ∑ i ∈ s ×ˢ t, c i.1 * d i.2 * (↑(q ‖a.1 - a.2‖) * (F i.1 a.1 * G i.2 a.2))
  congr 1; ext z; rw [sum_mul_sum, sum_product]; simp only [mul_sum]; congr! 2; /-> z : Space × Space;  x✝¹ : ι;  a✝¹ : x✝¹ ∈ s;  x✝ : ι;  a✝ : x✝ ∈ t  ⊢ ↑(q ‖z.1 - z.2‖) * (c x✝¹ * F x✝¹ z.1 * (d x✝ * G x✝ z.2)) = c x✝¹ * d x✝ * (↑(q ‖z.1 - z.2‖) * (F x✝¹ z.1 * G x✝ z.2)) -/ ring

def cs (z : ℂ) : ℝ := z.re + z.im
def Wk (k : ℕ) := mo (k-8) (8-k)
def Ek (k : ℕ) (x : Space) : ℝ := cs (Wk k x)
@[fun_prop] lemma Ek_t (k) : Tempered (Ek k) := (mo_t _ _).1.add (mo_t _ _).2
lemma cs_int {X} [MeasureSpace X] {A B : X → ℂ} {f : X → ℝ} {a b : ℝ}
    (h1 : Integrable A) (h2 : Integrable B) (e1 : ∫ x, A x = a) (e2 : ∫ x, B x = b) (e : ∀ x, f x = (A x).re + (B x).im) : ∫ x, f x = a := by
  have := integral_add h1.re h2.im
  --> this : ∫ (a : X), RCLike.re (A a) + RCLike.im (B a) = (∫ (a : X), RCLike.re (A a)) + ∫ (a : X), RCLike.im (B a)
  rw [integral_re h1, integral_im h2, e1, e2] at this
  --> this : ∫ (a : X), RCLike.re (A a) + RCLike.im (B a) = RCLike.re ↑a + RCLike.im ↑b
  simpa [e] using this
def rr (x : Space) : ℝ := x 0^2 + x 1^2
@[fun_prop] lemma rr_t : Tempered rr := by unfold rr; fun_prop
lemma Emom (k l n j : ℕ) {p : ℝ} (h : 0 < p) (c) : ∫ x, Ek k x * Ek l x * (rr x^n * (x 2 - c)^j) * gs p c x =
    dl k l * ((am k+n).factorial * π / p^(am k+n+1)) * zm j p := by
  have T : Trial fun x : Space => (x 2 - c)^j * gs p c x := by have := gs_trial h c; /-> this : Trial (gs p c) -/ fun_prop
  refine (cs_int (mo_int (8-k+(l-8)+n) (k-8+(8-l)+n) T) (mo_int (k-8+(l-8)+n) (8-k+(8-l)+n) T) (mom _ _ _ h c) (mom _ _ _ h c) fun x => ?_).trans ?_
  --> x : Space
  --> ⊢ … = (mo (8 - k + (l - 8) + n) (k - 8 + (8 - l) + n) x * ↑((x.ofLp 2 - c) ^ j * gs p c x)).re + (mo (k - 8 + (l - 8) + n) (8 - k + (8 - l) + n) x * ↑((x.ofLp 2 - c) ^ j * gs p c x)).im
  · have : mo n n x = (rr x^n : ℝ) := by
      rw [mo, ← mul_pow, Complex.mul_conj', ← Complex.ofReal_pow, csq]; /-> ⊢ ↑((ww x).re ^ 2 + (ww x).im ^ 2) ^ n = ↑(rr x ^ n) -/ simp [rr, ww]
    simp only [← mo_mul, this]; rw [← mo_cj (k-8) (8-k)]
    --> ⊢ … = (cj (mo (k - 8) (8 - k) x) * mo (l - 8) (8 - l) x * ↑(rr x ^ n) * ↑((x.ofLp 2 - c) ^ j * gs p c x)).re + (mo (k - 8) (8 - k) x * mo (l - 8) (8 - l) x * ↑(rr x ^ n) * ↑((x.ofLp 2 - c) ^ j * gs p c x)).im
    simp only [Complex.mul_re, Complex.mul_im, Complex.ofReal_re, Complex.ofReal_im, Complex.conj_re, Complex.conj_im, Ek, cs, Wk]; ring
  --> ⊢ (if 8 - k + (l - 8) + n = k - 8 + (8 - l) + n then ↑(8 - k + (l - 8) + n).factorial * π / p ^ (8 - k + (l - 8) + n + 1) else 0) * zm j p = …
  · by_cases e : k = l
    --> e : k = l
    · subst e; /-> ⊢ (if 8 - k + (k - 8) + n = k - 8 + (8 - k) + n then ↑(8 - k + (k - 8) + n).factorial * π / p ^ (8 - k + (k - 8) + n + 1) else 0) * zm j p = dl k k * … * zm j p -/ simp [dl, am, add_comm]
    --> e : ¬k = l
    · rw [if_neg (by omega)]; /-> ⊢ 0 * zm j p = dl k l * (↑(am k + n).factorial * π / p ^ (am k + n + 1)) * zm j p -/ simp [dl, e]
lemma Equad (k l : ℕ) {p : ℝ} (h : 0 < p) (c A B u v s t : ℝ) :
    ∫ x, Ek k x * Ek l x * ((u + v*‖x-ax A‖^2) * (s + t*‖x-ax B‖^2)) * gs p c x =
    dl k l * nrm (am k) p * (u*s + v*s*mq (am k) p (c-A) + u*t*mq (am k) p (c-B) + v*t*mqq (am k) p (c-A) (c-B)) := by
  let n : Fin 9 → ℕ := ![0,0,0,0,0,1,1,1,2]
  let j : Fin 9 → ℕ := ![0,1,2,3,4,0,1,2,0]
  let U := u+v*(c-A)^2; let S := s+t*(c-B)^2; let D := 2*v*(c-A); let E := 2*t*(c-B)
  let w : Fin 9 → ℝ := ![U*S,U*E+D*S,U*t+v*S+D*E,D*t+v*E,v*t,U*t+v*S,D*t+v*E,2*v*t,v*t]
  have := gs_trial h c
  --> this : Trial (gs p c)
  trans ∫ x, ∑ i, w i * (Ek k x * Ek l x * (rr x^n i * (x 2 - c)^j i) * gs p c x)
  --> ⊢ … = ∫ (x : Space), ∑ i, w i * (Ek k x * Ek l x * (rr x ^ n i * (x.ofLp 2 - c) ^ j i) * gs p c x)
  · congr 1; ext x; simp [Fin.sum_univ_succ, w, n, j, U, S, D, E, nax, csq, rr, ww]; ring
  --> ⊢ ∫ (x : Space), ∑ i, w i * (Ek k x * Ek l x * (rr x ^ n i * (x.ofLp 2 - c) ^ j i) * gs p c x) = …
  rw [integral_finsetSum _ fun i _ => by fun_prop]
  --> ⊢ ∑ i, ∫ (a : Space), w i * (Ek k a * Ek l a * (rr a ^ n i * (a.ofLp 2 - c) ^ j i) * gs p c a) = …
  simp only [integral_const_mul, Emom _ _ _ _ h]
  --> ⊢ ∑ x, w x * (dl k l * (↑(am k + n x).factorial * π / p ^ (am k + n x + 1)) * zm (j x) p) = …
  simp [Fin.sum_univ_succ, w, n, j, U, S, D, E, zms _ h, zm0, nrm, mq, mqq, Nat.factorial_succ]
  field_simp; ring
def eg (k : ℕ) (a A : ℝ) (x : Space) : ℝ := Ek k x * gs a A x
def tg (k : ℕ) (a A : ℝ) (x : Space) : ℝ := (a*(2*am k+3) + (-2*a^2)*‖x-ax A‖^2) * eg k a A x
lemma eg_t {a : ℝ} (h : 0 < a) (k A) : Trial (eg k a A) := by have := gs_trial h A; unfold eg; /-> this : Trial (gs a A)  ⊢ Trial fun x => Ek k x * gs a A x -/ fun_prop
lemma tg_t {a : ℝ} (h : 0 < a) (k A) : Trial (tg k a A) := by have := eg_t h k A; unfold tg; /-> this : Trial (eg k a A)  ⊢ Trial fun x => (a * (2 * ↑(am k) + 3) + -2 * a ^ 2 * ‖x - ax A‖ ^ 2) * eg k a A x -/ fun_prop
section
variable {a b t : ℝ} (ha : 0 < a) (hb : 0 < b) (k l : ℕ) (A B : ℝ)
include ha hb
lemma int_V (ht : 0 ≤ t) (C) : ∫ x, gs t C x * (eg k a A x * eg l b B x) = dl k l * kab a A b B * iV (am k) (a+b) (cen a A b B) t C := by
  have h : 0 < a+b+t := by positivity
  have := congrArg (kab a A b B * kab (a+b) (cen a A b B) t C * ·) (Equad k l h (cen (a+b) (cen a A b B) t C) A B 1 0 1 0)
  simp only [← integral_const_mul] at this
  refine Eq.trans ?_ (this.trans (by unfold iV; /-> ⊢ kab a A b B * kab (a + b) (cen a A b B) t C * (dl k l * nrm (am k) (a + b + t) * (1 * 1 + 0 * 1 * mq (am k) (a + b + t) (cen (a + b) (cen a A b B) t C - A) + 1 * 0 * mq (am k) (a + b + t) (cen (a + b) (cen a A b B) t C - B) + 0 * 0 * mqq (am k) (a + b + t) (cen (a + b) (cen a A b B) t C - A) (cen (a + b) (cen a A b B) t C - B))) = dl k l * kab a A b B * (kab (a + b) (cen a A b B) t C * nrm (am k) (a + b + t)) -/ ring))
  --> ⊢ … = ∫ (a_1 : Space), kab a A b B * kab (a + b) (cen a A b B) t C * (Ek k a_1 * Ek l a_1 * ((1 + 0 * ‖a_1 - ax A‖ ^ 2) * (1 + 0 * ‖a_1 - ax B‖ ^ 2)) * gs (a + b + t) (cen (a + b) (cen a A b B) t C) a_1)
  congr 1; ext x; unfold eg
  --> x : Space
  --> ⊢ gs t C x * (Ek k x * gs a A x * (Ek l x * gs b B x)) = … * (Ek k x * Ek l x * ((1 + 0 * ‖x - ax A‖ ^ 2) * (1 + 0 * ‖x - ax B‖ ^ 2)) * gs (a + b + t) (cen (a + b) (cen a A b B) t C) x)
  linear_combination Ek k x * Ek l x * (gs t C x * gs_mul (add_pos ha hb) A B x + kab a A b B * gs_mul h (cen a A b B) C x)
lemma int_T (ht : 0 ≤ t) (C) : ∫ x, gs t C x * (tg k a A x * eg l b B x) = dl k l * kab a A b B * iT (am k) a A (a+b) (cen a A b B) t C := by
  have h : 0 < a+b+t := by positivity
  have := congrArg (kab a A b B * kab (a+b) (cen a A b B) t C * ·) (Equad k l h (cen (a+b) (cen a A b B) t C) A B (a*(2*am k+3)) (-2*a^2) 1 0)
  simp only [← integral_const_mul] at this
  refine Eq.trans ?_ (this.trans (by unfold iT iV; ring))
  --> ⊢ … = ∫ (a_1 : Space), kab a A b B * kab (a + b) (cen a A b B) t C * (Ek k a_1 * Ek l a_1 * ((a * (2 * ↑(am k) + 3) + -2 * a ^ 2 * ‖a_1 - ax A‖ ^ 2) * (1 + 0 * ‖a_1 - ax B‖ ^ 2)) * gs (a + b + t) (cen (a + b) (cen a A b B) t C) a_1)
  congr 1; ext x; unfold tg eg
  --> x : Space
  --> ⊢ gs t C x * ((a * (2 * ↑(am k) + 3) + -2 * a ^ 2 * ‖x - ax A‖ ^ 2) * (Ek k x * gs a A x) * (Ek l x * gs b B x)) = … * (Ek k x * Ek l x * ((a * (2 * ↑(am k) + 3) + -2 * a ^ 2 * ‖x - ax A‖ ^ 2) * (1 + 0 * ‖x - ax B‖ ^ 2)) * gs (a + b + t) (cen (a + b) (cen a A b B) t C) x)
  linear_combination (a*(2*am k+3) + (-2*a^2)*‖x-ax A‖^2) * Ek k x * Ek l x * (gs t C x * gs_mul (add_pos ha hb) A B x + kab a A b B * gs_mul h (cen a A b B) C x)
lemma int_TT : ∫ x, tg k a A x * tg l b B x = dl k l * kab a A b B * iTT (am k) a A b B := by
  have := congrArg (kab a A b B * ·) (Equad k l (add_pos ha hb) (cen a A b B) A B (a*(2*am k+3)) (-2*a^2) (b*(2*am l+3)) (-2*b^2))
  simp only [← integral_const_mul] at this
  refine Eq.trans ?_ (this.trans ?_)
  --> ⊢ … = ∫ (a_1 : Space), kab a A b B * (Ek k a_1 * Ek l a_1 * ((a * (2 * ↑(am k) + 3) + -2 * a ^ 2 * ‖a_1 - ax A‖ ^ 2) * (b * (2 * ↑(am l) + 3) + -2 * b ^ 2 * ‖a_1 - ax B‖ ^ 2)) * gs (a + b) (cen a A b B) a_1)
  · congr 1; ext x; unfold tg eg
    --> x : Space
    --> ⊢ (a * (2 * ↑(am k) + 3) + -2 * a ^ 2 * ‖x - ax A‖ ^ 2) * (Ek k x * gs a A x) * ((b * (2 * ↑(am l) + 3) + -2 * b ^ 2 * ‖x - ax B‖ ^ 2) * (Ek l x * gs b B x)) = kab a A b B * (Ek k x * Ek l x * ((a * (2 * ↑(am k) + 3) + -2 * a ^ 2 * ‖x - ax A‖ ^ 2) * (b * (2 * ↑(am l) + 3) + -2 * b ^ 2 * ‖x - ax B‖ ^ 2)) * gs (a + b) (cen a A b B) x)
    linear_combination (a*(2*am k+3) + (-2*a^2)*‖x-ax A‖^2) * (b*(2*am l+3) + (-2*b^2)*‖x-ax B‖^2) * Ek k x * Ek l x * gs_mul (add_pos ha hb) A B x
  --> ⊢ kab a A b B * (dl k l * nrm (am k) (a + b) * (a * (2 * ↑(am k) + 3) * (b * (2 * ↑(am l) + 3)) + -2 * a ^ 2 * (b * (2 * ↑(am l) + 3)) * mq (am k) (a + b) (cen a A b B - A) + a * (2 * ↑(am k) + 3) * (-2 * b ^ 2) * mq (am k) (a + b) (cen a A b B - B) + -2 * a ^ 2 * (-2 * b ^ 2) * mqq (am k) (a + b) (cen a A b B - A) (cen a A b B - B))) = …
  · by_cases e : k = l
    --> e : k = l
    · subst e; simp only [iTT]; ring
    --> e : ¬k = l
    · simp [dl, e]
end
def wL : Space →L[ℝ] ℂ := LinearMap.toContinuousLinearMap ⟨⟨ww, fun _ _ => rfl⟩, fun _ _ => by apply Complex.ext <;> simp [ww]⟩
def hpo (c : ℂ) (n : ℕ) (x : Space) : ℝ := (c * ww x^n).re
@[fun_prop] lemma hp_s (c n m) : ContDiff ℝ m (hpo c n) := Complex.reCLM.contDiff.comp (contDiff_const.mul (wL.contDiff.pow n))
@[fun_prop] lemma hp_d (c n) : Differentiable ℝ (hpo c n) := (hp_s c n 1).differentiable (by simp)
lemma hp_pd (c n v x) : pd v (hpo c n) x = hpo (c*n*ww v) (n-1) x := by
  refine (pd_of_hasFDerivAt (Complex.reCLM.hasFDerivAt.comp x ((wL.hasFDerivAt.pow n).const_mul c))).trans ?_
  change (c * ((n • ww x^(n-1)) * ww v)).re = _
  unfold hpo; congr 1; ring
lemma Ek_hp (k) : ∃ c, Ek k = hpo c (am k) := by
  rcases le_total k 8 with h | h
  --> h : k ≤ 8
  · use 1+Complex.I; ext x; simp [Ek, Wk, mo, cs, hpo, am, h, ← map_pow]; /-> x : Space  ⊢ (ww x ^ (8 - k)).re + -(ww x ^ (8 - k)).im = (ww x ^ (8 - k)).re - (ww x ^ (8 - k)).im -/ ring
  --> h : 8 ≤ k
  · use 1-Complex.I; ext x; /-> x : Space  ⊢ Ek k x = hpo (1 - Complex.I) (am k) x -/ simp [Ek, Wk, mo, cs, hpo, am, h]
lemma gs_s (a A m) : ContDiff ℝ m (gs a A) := (contDiff_const.mul ((contDiff_id.sub contDiff_const).norm_sq ℝ)).exp
@[fun_prop] lemma gs_d (a A) : Differentiable ℝ (gs a A) := (gs_s a A 1).differentiable (by simp)
lemma gs_pd (a A k x) : pd (unit k) (gs a A) x = -2*a*(x k - ax A k) * gs a A x := by
  unfold gs
  --> ⊢ pd (unit k) (fun x => rexp (-a * ‖x - ax A‖ ^ 2)) x = -2 * a * (x.ofLp k - (ax A).ofLp k) * rexp (-a * ‖x - ax A‖ ^ 2)
  rw [pd_exp (((differentiableAt_fun_id.sub_const _).norm_sq ℝ).const_mul _), pd_const_mul, pd_norm_sq]; /-> ⊢ rexp (-a * ‖x - ax A‖ ^ 2) * (-a * (2 * (x.ofLp k - (ax A).ofLp k))) = … -/ ring
lemma eg_lap (k a A x) : -lap (eg k a A) x / 2 = tg k a A x := by
  obtain ⟨c, h⟩ := Ek_hp k
  --> c : ℂ;  h : Ek k = hpo c (am k)
  unfold tg eg; rw [h]; generalize am k = n
  --> n : ℕ
  --> ⊢ -lap (fun x => hpo c n x * gs a A x) x / 2 = (a * (2 * ↑n + 3) + -2 * a ^ 2 * ‖x - ax A‖ ^ 2) * (hpo c n x * gs a A x)
  have e (j) : pd (unit j) (fun x => hpo c n x * gs a A x) = fun x => (hpo (c*n*ww (unit j)) (n-1) x + -2*a*(x j - ax A j) * hpo c n x) * gs a A x := by
    ext x; rw [pd_mul (by fun_prop) (by fun_prop), hp_pd, gs_pd]; /-> ⊢ … * gs a A x + hpo c n x * (-2 * a * (x.ofLp j - (ax A).ofLp j) * gs a A x) = (hpo (c * ↑n * ww (unit j)) (n - 1) x + …) * gs a A x -/ ring
  simp only [lap, e]
  --> ⊢ (-∑ x_1, pd (unit x_1) (fun x => (hpo (c * ↑n * ww (unit x_1)) (n - 1) x + -2 * a * (x.ofLp x_1 - (ax A).ofLp x_1) * hpo c n x) * gs a A x) x) / 2 = …
  simp (disch := fun_prop) only [pd_mul, pd_add, pd_sub, pd_const, pd_coord, hp_pd, gs_pd]
  --> ⊢ (-∑ x_1, ((hpo (c * ↑n * ww (unit x_1) * ↑(n - 1) * ww (unit x_1)) (n - 1 - 1) x + (((0 * a + -2 * 0) * (x.ofLp x_1 - (ax A).ofLp x_1) + -2 * a * ((if True then 1 else 0) - 0)) * hpo c n x + … * hpo (c * ↑n * ww (unit x_1)) (n - 1) x)) * gs a A x + (hpo (c * ↑n * ww (unit x_1)) (n - 1) x + -2 * a * (x.ofLp x_1 - (ax A).ofLp x_1) * hpo c n x) * (-2 * a * (x.ofLp x_1 - (ax A).ofLp x_1) * gs a A x))) / 2 = …
  rw [nax, csq]
  --> ⊢ … = (a * (2 * ↑n + 3) + -2 * a ^ 2 * ((ww x).re ^ 2 + (ww x).im ^ 2 + (x.ofLp 2 - A) ^ 2)) * (hpo c n x * gs a A x)
  rcases n with _ | n <;> simp [Fin.sum_univ_three, hpo, ww, unit, ax, pow_succ] <;> ring
lemma eg_form {a : ℝ} (h : 0 < a) (k A) {f} (hf : Trial f) : form₁ (fun _ => 0) (eg k a A) f = ∫ x, tg k a A x * f x :=
  green₁ [] (by fun_prop) (eg_t h k A) hf (tg_t h k A).weight (fun x _ => by
    --> ⊢ ContDiffAt ℝ 2 (eg k a A) x
    obtain ⟨c, h⟩ := Ek_hp k
    --> c : ℂ;  h : Ek k = hpo c (am k)
    unfold eg; rw [h]; exact ((hp_s ..).mul (gs_s ..)).contDiffAt) (fun x _ => by simp [eg_lap])
end W
end
end

-- Module Pw
def Pw.Facts : Prop :=
  (∀ «a» : ℕ, «a» < (1 : ℕ) → (∀ «i» : ℕ, «i» < (3600 : ℕ) → ((0 : ℝ) ≤ ((Numerics.«gP» «a» (Numerics.«msh» «i») (Numerics.«msh» («i» + (1 : ℕ))) (0 : ℕ)) + (∑ «k» ∈ Finset.range (8 : ℕ), (min (0 : ℝ) (Numerics.«gP» «a» (Numerics.«msh» «i») (Numerics.«msh» («i» + (1 : ℕ))) («k» + (1 : ℕ))))))))) ∧
  True
section
noncomputable section
namespace W
open QM Numerics Finset Real
lemma pw {y z : ℝ} {n : ℕ} {c t : ℕ → ℝ} (h : ∀ i < 3600, 0 ≤ (qm_below_poles y z 8 (msh i) (msh (i+1)) 0 + ∑ j ∈ range n, bel (c j) (t j) (msh i) (msh (i+1)) 0) +
    ∑ k ∈ range 8, min 0 (qm_below_poles y z 8 (msh i) (msh (i+1)) (k+1) + ∑ j ∈ range n, bel (c j) (t j) (msh i) (msh (i+1)) (k+1)))
    (hy : 0 < y ∨ y = 0 ∧ 0 ≤ z) (ht : ∀ j, 0 ≤ t j) {r : ℝ} (hr : 0 < r) : 0 ≤ y/r^2 + z/r + GS n c t r := by
  have m (j) : Minorant (msh 0) 8 (fun x => c j * exp (-t j*x^2)) (bel (c j) (t j)) := by
    unfold bel; by_cases e : t j = 0
    --> e : t j = 0
    --> ⊢ Minorant (msh 0) 8 … fun r R k => if t j = 0 then if k = 0 then c j else 0 else qm_below_gaussian (c j) (t j) 8 r R k
    · intro r R x _ _ _ _ _; /-> hr : 0 < r✝;  R x : ℝ;  a✝⁴ : 0 ≤ msh 0;  a✝³ : msh 0 ≤ r;  a✝² : 0 < x;  a✝¹ : r ≤ x;  a✝ : r < R → x ≤ R  ⊢ ∑ k ∈ range (8 + 1), (fun r R k => …) r R k * (if r < R then (x ^ 2 - r ^ 2) / (R ^ 2 - r ^ 2) else 0) ^ k ≤ (fun x => c j * rexp (-t j * x ^ 2)) x -/ simp [e, sum_range_succ]
    --> e : ¬t j = 0
    --> ⊢ Minorant (msh 0) 8 … fun r R k => if t j = 0 then if k = 0 then c j else 0 else qm_below_gaussian (c j) (t j) 8 r R k
    · simp only [e, if_false]; /-> ⊢ Minorant (msh 0) 8 (fun x => c j * rexp (-t j * x ^ 2)) fun r R k => qm_below_gaussian (c j) (t j) 8 r R k -/ exact minorant_gaussian _ (ht j)
  have k := (minorant_poles y z hy).add (.sum (J := n) fun j _ => m j)
  --> k : Minorant (msh 0) 8 (fun x => y / x ^ 2 + z / x + ∑ j ∈ range n, c j * rexp (-t j * x ^ 2)) fun r R k => qm_below_poles y z 8 r R k + ∑ j ∈ range n, bel (c j) (t j) r R k
  exact k.le (g := msh) (x := r) h (by simp) (by simp [msh]) hr (by simp [msh, hr.le]) (by simp [msh])
lemma GS_neg (n c t r) : GS n (fun j => -c j) t r = -GS n c t r := by simp [GS]
lemma GS_app (n m) (c d t u : ℕ → ℝ) (r) : GS (n+m) (fun j => if j < n then c j else d (j-n)) (fun j => if j < n then t j else u (j-n)) r = GS n c t r + GS m d u r := by
  unfold GS; rw [sum_range_add]; congr 1
  --> ⊢ ∑ x ∈ range n, … x * rexp (-… x * r ^ 2) = ∑ j ∈ range n, c j * rexp (-t j * r ^ 2)
  · exact sum_congr rfl fun j hj => by simp [mem_range.1 hj]
  --> ⊢ ∑ x ∈ range m, … (n + x) * rexp (-… (n + x) * r ^ 2) = ∑ j ∈ range m, d j * rexp (-u j * r ^ 2)
  · simp
lemma GS_mul (n m) (c d t u : ℕ → ℝ) (r) : GS (n*m) (fun j => c (j/m) * d (j%m)) (fun j => t (j/m) + u (j%m)) r = GS n c t r * GS m d u r := by
  unfold GS; rw [sum_mul_sum, ← sum_range_div_mod]; congr! 1; rw [neg_add, add_mul, exp_add]; /-> a✝ : x✝ ∈ range (n * m)  ⊢ (fun j => c (j / m) * d (j % m)) x✝ * (rexp (-t (x✝ / m) * r ^ 2) * rexp (-u (x✝ % m) * r ^ 2)) = c (x✝ / m) * rexp (-t (x✝ / m) * r ^ 2) * (d (x✝ % m) * rexp (-u (x✝ % m) * r ^ 2)) -/ ring
lemma g_le (h : Pw.Facts) {r : ℝ} (hr : 0 < r) : GS gn Numerics.gc (fun j => |gtd j|) r ≤ 1/r := by
  have := pw (h.1 0 one_pos) (by simp) (fun _ => abs_nonneg _) hr
  --> this : 0 ≤ 0 / r ^ 2 + 1 / r + GS gn (fun j => -gc j) (fun j => |gtd j|) r
  rw [GS_neg] at this; /-> this : 0 ≤ 0 / r ^ 2 + 1 / r + -GS gn gc (fun j => |gtd j|) r -/ simpa using this
lemma nuc_sum (y : Space) : (nuclei.map fun n => n.1 / ‖y - n.2‖).sum = ∑ a ∈ range 4, ZZ a / ‖y - ax (RR a)‖ := by
  simp [nuclei, sum_range_succ, ZZ, RR, ax, add_assoc]
lemma ax_d (a b) : ‖ax a - ax b‖ = |a-b| := by
  rw [← sq_eq_sq₀ (norm_nonneg _) (abs_nonneg _), nsq]; simp [ax]
lemma nrep : nuclearRepulsion nuclei = NRep := by
  have := ax_d; unfold ax at this
  --> this : ∀ (a b : ℝ), ‖!₂[0, 0, a] - !₂[0, 0, b]‖ = |a - b|
  simp only [nuclei, nuclearRepulsion, List.map, this, NRep]; /-> ⊢ [7 * 6 / |-0.303 - -2.49|, 7 * 4 / |-0.303 - 2.753|, 7 * 1 / |-0.303 - 6.057|].sum + ([6 * 4 / |-2.49 - 2.753|, 6 * 1 / |-2.49 - 6.057|].sum + ([4 * 1 / |2.753 - 6.057|].sum + ([].sum + 0))) = 42 / 2.187 + 28 / 3.056 + 7 / 6.36 + 24 / 5.243 + 6 / 8.547 + 4 / 3.304 -/ norm_num [abs_of_pos]
lemma slr {E} [NormedAddCommGroup E] [NormedSpace ℝ E] [MeasurableSpace E] [BorelSpace E] {f g : E → ℝ} (a : Slow f) (b : Rapid g) : Rapid fun x => f x*g x := b.slow_mul a
lemma Bd.sl {q} (h : Bd q) {E} [NormedAddCommGroup E] [NormedSpace ℝ E] [MeasurableSpace E] [BorelSpace E] {f : E → ℝ} (hf : Continuous f) : Slow fun x => q (f x) :=
  let ⟨a, C, b⟩ := h; .of_bounded (a.comp hf).measurable C fun _ => b _
end W
end
end

-- Module Rad
def Rad.Facts : Prop :=
  ((Numerics.«rm» (0 : ℕ)) = (0 : ℝ)) ∧
  (∀ «i» : ℕ, «i» < (Numerics.«rn») → (((0 : ℝ) ≤ (Numerics.«rm» «i»)) ∧ ((Numerics.«rm» «i») < (Numerics.«rm» («i» + (1 : ℕ)))))) ∧
  (∀ «a» : ℕ, «a» < (4 : ℕ) → (∀ «l» : ℕ, «l» < (8 : ℕ) → (∀ «i» : ℕ, «i» < (Numerics.«rn») → … (the rest restates the numerics in Lean)
section
noncomputable section
namespace W
open QM Numerics Finset Real
def Vr (a : ℕ) := GS (vn a) (vc a) (vt a)
lemma vt_pos (a j) : 0 ≤ vt a j := abs_nonneg _
lemma Vr_bd (a) : Bd (Vr a) := bd_GS fun _ _ => vt_pos _ _
@[fun_prop] lemma Vr_c (a) : Continuous (Vr a) := (Vr_bd a).1
lemma min_le_mul {a x b : ℝ} (c) (h : a ≤ x) (k : x ≤ b) : min (a*c) (b*c) ≤ x*c ∧ x*c ≤ max (a*c) (b*c) := by
  rw [min_le_iff, le_max_iff]
  rcases le_total 0 c with p | p
  · exact ⟨.inl (by nlinarith), .inr (by nlinarith)⟩
  · exact ⟨.inr (by nlinarith), .inl (by nlinarith)⟩
lemma ex_le {t a b : ℝ} (ht : 0 ≤ t) (h : 0 ≤ a) (k : a ≤ b) : exp (-t*b^2) ≤ exp (-t*a^2) := by
  simp only [neg_mul]; gcongr
lemma rad1 (h : Rad.Facts) {a l} (ha : a < 4) (hl : l < 8) {R : ℝ → ℝ} (hR : Test R) (z : ∀ i < rn, rg a l (i+1) < -400 → R (rm (i+1)) = 0) :
    0 ≤ radialEnergy (fun _ => th a) (Vr a) l R := by
  obtain ⟨h0, h1, h2, h3, h4, -⟩ := h
  --> h0 : rm 0 = 0;  h1 : ∀ i < rn, 0 ≤ rm i ∧ rm i < rm (i + 1)
  --> h2 : ∀ a < 4, ∀ l < 8, ∀ i < rn, th a / 2 * (max (gl a l i ^ 2 + gl a l i) (rg a l (i + 1) ^ 2 + rg a l (i + 1)) + max (rm i * gsl a l i) (rm (i + 1) * gsl a l i) - ↑l * (↑l + 1)) ≤ min (rm i ^ 2 * vl a i) (rm (i + 1) ^ 2 * vl a i)
  --> h3 : ∀ a < 4, ∀ l < 8, 0 ≤ gl a l rn
  --> h4 : ∀ a < 4, 0 < th a ∧ 0 ≤ ∑ j ∈ range (vn a), if vt a j = 0 then vc a j else min 0 (ve a rn j)
  have t := (h4 a ha).1
  --> t : 0 < th a
  have c1 := hR.continuous
  --> c1 : Continuous R
  have c2 := hR.smooth.continuous_deriv (by simp)
  --> c2 : Continuous (deriv R)
  let E (r : ℝ) := th a*((r^2*deriv R r^2 + l*(l+1)*R r^2)/2) + r^2*Vr a r*R r^2
  have cE : Continuous E := by unfold E; /-> ⊢ Continuous fun r => th a * ((r ^ 2 * deriv R r ^ 2 + ↑l * (↑l + 1) * R r ^ 2) / 2) + r ^ 2 * Vr a r * R r ^ 2 -/ fun_prop
  have iE : Integrable E := cE.integrable_of_hasCompactSupport (hR.compact.mono' fun r hr => by
    --> r : ℝ;  hr : r ∈ Function.support E  ⊢ r ∈ tsupport R
    by_contra n; /-> n : r ∉ tsupport R  ⊢ False -/ exact hr (by simp [E, image_eq_zero_of_notMem_tsupport n, deriv_of_notMem_tsupport n]))
  have k (i) (hi : i ≤ rn) : 0 ≤ rm i ∧ th a/2*(rm i*gl a l i*R (rm i)^2) ≤ ∫ r in 0..rm i, E r := by
    induction i with
    --> hi : 0 ≤ rn  ⊢ 0 ≤ rm 0 ∧ th a / 2 * (rm 0 * gl a l 0 * R (rm 0) ^ 2) ≤ ∫ (r : ℝ) in 0..rm 0, E r
    | zero => simp [h0]
    | succ i ih =>
      --> ih : i ≤ rn → 0 ≤ rm i ∧ th a / 2 * (rm i * gl a l i * R (rm i) ^ 2) ≤ ∫ (r : ℝ) in 0..rm i, E r
      --> hi : i + 1 ≤ rn
      --> ⊢ 0 ≤ rm (i + 1) ∧ th a / 2 * (rm (i + 1) * gl a l (i + 1) * R (rm (i + 1)) ^ 2) ≤ ∫ (r : ℝ) in 0..rm (i + 1), E r
      obtain ⟨p, q⟩ := h1 i hi
      --> p : 0 ≤ rm i;  q : rm i < rm (i + 1)
      refine ⟨by linarith, ?_⟩
      --> ⊢ th a / 2 * (rm (i + 1) * gl a l (i + 1) * R (rm (i + 1)) ^ 2) ≤ ∫ (r : ℝ) in 0..rm (i + 1), E r
      have ih := (ih (by omega)).2
      --> ih : th a / 2 * (rm i * gl a l i * R (rm i) ^ 2) ≤ ∫ (r : ℝ) in 0..rm i, E r
      have c := h2 a ha l hl i hi
      --> c : th a / 2 * (max (gl a l i ^ 2 + gl a l i) (rg a l (i + 1) ^ 2 + rg a l (i + 1)) + max (rm i * gsl a l i) (rm (i + 1) * gsl a l i) - ↑l * (↑l + 1)) ≤ min (rm i ^ 2 * vl a i) (rm (i + 1) ^ 2 * vl a i)
      have e : gl a l i + (rm (i+1) - rm i)*gsl a l i = rg a l (i+1) := by
        rw [gsl, mul_div_cancel₀ _ (by linarith)]; /-> ⊢ gl a l i + (rg a l (i + 1) - gl a l i) = rg a l (i + 1) -/ ring
      generalize gsl a l i = s at *; generalize gl a l i = g at *
      --> s g : ℝ;  ih✝ : i ≤ rn → 0 ≤ rm i ∧ th a / 2 * (rm i * g * R (rm i) ^ 2) ≤ ∫ (r : ℝ) in 0..rm i, E r
      --> ih : th a / 2 * (rm i * g * R (rm i) ^ 2) ≤ ∫ (r : ℝ) in 0..rm i, E r
      --> c : th a / 2 * (max (g ^ 2 + g) … + max (rm i * s) (rm (i + 1) * s) - ↑l * (↑l + 1)) ≤ …
      --> e : g + (rm (i + 1) - rm i) * s = rg a l (i + 1)
      have d (r) := (((hasDerivAt_id' r).fun_mul ((((hasDerivAt_id' r).sub_const (rm i)).mul_const s).const_add g)).fun_mul ((hR.differentiable r).hasDerivAt.fun_pow 2)).const_mul (th a/2)
      --> d : ∀ (r : ℝ), HasDerivAt (fun y => th a / 2 * (y * (g + (y - rm i) * s) * R y ^ 2)) (th a / 2 * ((1 * (g + (r - rm i) * s) + r * (1 * s)) * R r ^ 2 + r * (g + (r - rm i) * s) * (↑2 * R r ^ (2 - 1) * deriv R r))) r
      have := intervalIntegral.sub_le_integral_of_hasDeriv_right_of_le q.le (Continuous.continuousOn (by fun_prop)) (fun r _ => (d r).hasDerivWithinAt) iE.integrableOn (fun r hr => by
        --> r : ℝ;  hr : r ∈ Set.Ioo (rm i) (rm (i + 1))
        --> ⊢ th a / 2 * ((1 * (g + (r - rm i) * s) + r * (1 * s)) * R r ^ 2 + r * (g + (r - rm i) * s) * (↑2 * R r ^ (2 - 1) * deriv R r)) ≤ E r
        obtain ⟨u, v⟩ := hr
        --> u : rm i < r;  v : r < rm (i + 1)
        have a1 := (min_le_mul s u.le v.le).2
        --> a1 : r * s ≤ max (rm i * s) (rm (i + 1) * s)
        have a2 := (min_le_mul (vl a i) (pow_le_pow_left₀ p u.le 2) (pow_le_pow_left₀ (by linarith) v.le 2)).1
        --> a2 : min (rm i ^ 2 * vl a i) (rm (i + 1) ^ 2 * vl a i) ≤ r ^ 2 * vl a i
        have a3 : vl a i ≤ Vr a r := sum_le_sum fun j _ => by
          --> j : ℕ;  x✝ : j ∈ range (vn a)  ⊢ min (ve a i j) (ve a (i + 1) j) ≤ vc a j * rexp (-vt a j * r ^ 2)
          simpa only [ve, mul_comm (vc a j), min_comm] using (min_le_mul (vc a j) (ex_le (vt_pos a j) (by linarith) v.le) (ex_le (vt_pos a j) p u.le)).1
        have a4 : (g+(r-rm i)*s)^2 + (g+(r-rm i)*s) ≤ max (g^2+g) (rg a l (i+1)^2 + rg a l (i+1)) := by
          rw [← e]; by_contra n; rw [not_le, max_lt_iff] at n
          --> n : g ^ 2 + g < (g + (r - rm i) * s) ^ 2 + (g + (r - rm i) * s) ∧ (g + (rm (i + 1) - rm i) * s) ^ 2 + (g + (rm (i + 1) - rm i) * s) < (g + (r - rm i) * s) ^ 2 + (g + (r - rm i) * s)
          --> ⊢ False
          linarith [mul_lt_mul_of_pos_left n.1 (sub_pos.2 v), mul_lt_mul_of_pos_left n.2 (sub_pos.2 u), mul_nonneg (mul_pos (mul_pos (sub_pos.2 u) (sub_pos.2 v)) (sub_pos.2 q)).le (sq_nonneg s)]
        generalize g+(r-rm i)*s = G at *
        --> G : ℝ;  a4 : G ^ 2 + G ≤ max (g ^ 2 + g) (rg a l (i + 1) ^ 2 + rg a l (i + 1))
        --> ⊢ th a / 2 * ((1 * G + r * (1 * s)) * R r ^ 2 + r * G * (↑2 * R r ^ (2 - 1) * deriv R r)) ≤ E r
        have : th a/2*(G^2+G+r*s-l*(l+1)) ≤ r^2*Vr a r := by
          linarith [mul_le_mul_of_nonneg_left (add_le_add a1 a4) t.le, mul_le_mul_of_nonneg_left a3 (sq_nonneg r)]
        simp only [E]; norm_num
        --> ⊢ th a / 2 * ((G + r * s) * R r ^ 2 + r * G * (2 * R r * deriv R r)) ≤ th a * ((r ^ 2 * deriv R r ^ 2 + ↑l * (↑l + 1) * R r ^ 2) / 2) + r ^ 2 * Vr a r * R r ^ 2
        linarith [mul_le_mul_of_nonneg_left this (sq_nonneg (R r)), mul_nonneg t.le (sq_nonneg (r*deriv R r - G*R r))])
      --> this : th a / 2 * (rm (i + 1) * (g + (rm (i + 1) - rm i) * s) * R (rm (i + 1)) ^ 2) - th a / 2 * (rm i * (g + (rm i - rm i) * s) * R (rm i) ^ 2) ≤ ∫ (y : ℝ) in rm i..rm (i + 1), E y
      rw [e] at this
      --> this : th a / 2 * (rm (i + 1) * rg a l (i + 1) * R (rm (i + 1)) ^ 2) - … ≤ ∫ (y : ℝ) in rm i..rm (i + 1), E y
      rw [← intervalIntegral.integral_add_adjacent_intervals (b := rm i) iE.intervalIntegrable iE.intervalIntegrable, gl]
      --> ⊢ th a / 2 * ((rm (i + 1) * if rg a l (i + 1) < -400 then 1000 else rg a l (i + 1)) * R (rm (i + 1)) ^ 2) ≤ (∫ (x : ℝ) in 0..rm i, E x) + ∫ (x : ℝ) in rm i..rm (i + 1), E x
      split_ifs with n
      --> n : rg a l (i + 1) < -400  ⊢ th a / 2 * (rm (i + 1) * 1000 * R (rm (i + 1)) ^ 2) ≤ …
      · rw [z i hi n] at this ⊢; /-> this : th a / 2 * (rm (i + 1) * rg a l (i + 1) * 0 ^ 2) - … ≤ ∫ (y : ℝ) in rm i..rm (i + 1), E y  ⊢ th a / 2 * (rm (i + 1) * 1000 * 0 ^ 2) ≤ (∫ (x : ℝ) in 0..rm i, E x) + ∫ (x : ℝ) in rm i..rm (i + 1), E x -/ linarith
      --> n : ¬rg a l (i + 1) < -400  ⊢ th a / 2 * (rm (i + 1) * rg a l (i + 1) * R (rm (i + 1)) ^ 2) ≤ …
      · linarith
  obtain ⟨p, k⟩ := k rn le_rfl
  --> p : 0 ≤ rm rn;  k : th a / 2 * (rm rn * gl a l rn * R (rm rn) ^ 2) ≤ ∫ (r : ℝ) in 0..rm rn, E r
  change 0 ≤ ∫ r in Set.Ioi 0, E r
  rw [← intervalIntegral.integral_interval_add_Ioi (b := rm rn) iE.integrableOn iE.integrableOn]
  --> ⊢ 0 ≤ (∫ (x : ℝ) in 0..rm rn, E x) + ∫ (x : ℝ) in Set.Ioi (rm rn), E x ∂volume
  have := h3 a ha l hl
  --> this : 0 ≤ gl a l rn
  refine add_nonneg (le_trans (by positivity) k) (setIntegral_nonneg measurableSet_Ioi fun r hr => ?_)
  --> r : ℝ;  hr : r ∈ Set.Ioi (rm rn)  ⊢ 0 ≤ E r
  have : 0 ≤ Vr a r := (h4 a ha).2.trans (sum_le_sum fun j _ => by
    --> j : ℕ;  x✝ : j ∈ range (vn a)
    --> ⊢ (if vt a j = 0 then vc a j else min 0 (ve a rn j)) ≤ vc a j * rexp (-vt a j * r ^ 2)
    split_ifs with e
    --> e : vt a j = 0  ⊢ vc a j ≤ vc a j * rexp (-vt a j * r ^ 2)
    · simp [e]
    --> e : ¬vt a j = 0  ⊢ min 0 (ve a rn j) ≤ vc a j * rexp (-vt a j * r ^ 2)
    · simpa only [ve, mul_comm (vc a j), zero_mul] using (min_le_mul (vc a j) (exp_pos _).le (ex_le (vt_pos a j) p (le_of_lt hr))).1)
  unfold E; /-> ⊢ 0 ≤ th a * ((r ^ 2 * deriv R r ^ 2 + ↑l * (↑l + 1) * R r ^ 2) / 2) + r ^ 2 * Vr a r * R r ^ 2 -/ positivity
def Vs (a : ℕ) (x : Space) := Vr a ‖x - ax (RR a)‖
@[fun_prop] lemma Vs_s (a) : Slow (Vs a) := (Vr_bd a).sl (by fun_prop)
def Hf (a : ℕ) (f g : Space → ℝ) := th a*form₁ (fun _ => 0) f g + ∫ x, Vs a x*(f x*g x)
lemma Hf_f (a) : IsForm Trial (Hf a) := ((isL2Form_form₁ (v := fun _ => 0) (by fun_prop)).toIsForm.mul _).add (isForm_potential (Vs_s a).weight)
lemma f0 (f) : form₁ (fun _ => 0) f f = (∫ x, gradSq f x)/2 := by simp [form₁, gradSq, sq, ← sum_div, integral_div]
lemma rad3 (h : Rad.Facts) {a} (ha : a < 4) : IndexLE Trial (fun f => Hf a f f) (cnt a) := by
  have T := (IsL2Form.test ⟨Hf_f a, fun _ h => h.memLp⟩).toIsForm
  --> T : IsForm Test (Hf a)
  refine (Hf_f a).indexLE_of_dense T ?_ Approximates (fun f hf => let ⟨F, k⟩ := hf.exists_approximates; ⟨F, k, k.test⟩)
    fun F f G g x y => ((x.tendsto_form₁ y (by fun_prop)).const_mul _).add ((x.value.mul y.value).integral_mul (Vs_s a).weight)
  --> ⊢ IndexLE Test (fun f => Hf a f f) (cnt a)
  refine .of_conditions T.toIsSubspace ((range 7).sigma fun l => Icc (-l : ℤ) l ×ˢ {i ∈ range rn | rg a l (i+1) < -400})
    (fun q f => partialWave (ax (RR a)) q.1 q.2.1 f (rm (q.2.2+1))) (fun q _ t f g hf hg => ?_) (le_trans ?_ (h.2.2.2.2.2.2.1 a ha)) fun f hf z => ?_
  --> q : (_ : ℕ) × ℤ × ℕ
  --> x✝ : q ∈ (range 7).sigma fun l => Icc (-↑l) ↑l ×ˢ {i ∈ range rn | rg a l (i + 1) < -400};  t : ℝ
  --> f g : Space → ℝ;  hf : Test f;  hg : Test g
  --> ⊢ (fun f => partialWave (ax (RR a)) q.fst q.snd.1 f (rm (q.snd.2 + 1))) (t • f + g) = t * (fun f => partialWave (ax (RR a)) q.fst q.snd.1 f (rm (q.snd.2 + 1))) f + (fun f => partialWave (ax (RR a)) q.fst q.snd.1 f (rm (q.snd.2 + 1))) g
  · have := hf.continuous; have := hg.continuous
    --> this✝ : Continuous f;  this : Continuous g
    simp only [partialWave, Pi.add_apply, Pi.smul_apply, smul_eq_mul, mul_add, mul_left_comm _ t, ← integral_const_mul]
    --> ⊢ ∫ (ω : Space), t * (solidHarmonic q.fst q.snd.1 ω * f (ax (RR a) + rm (q.snd.2 + 1) • ω)) + solidHarmonic q.fst q.snd.1 ω * g (ax (RR a) + rm (q.snd.2 + 1) • ω) ∂solidAngle = ∫ (a_1 : Space), t * (solidHarmonic q.fst q.snd.1 a_1 * f (ax (RR a) + rm (q.snd.2 + 1) • a_1)) ∂solidAngle + ∫ (ω : Space), solidHarmonic q.fst q.snd.1 ω * g (ax (RR a) + rm (q.snd.2 + 1) • ω) ∂solidAngle
    exact integral_add (integrable_solidAngle (by fun_prop)) (integrable_solidAngle (by fun_prop))
  --> ⊢ #((range 7).sigma fun l => Icc (-↑l) ↑l ×ˢ {i ∈ range rn | rg a l (i + 1) < -400}) ≤ ∑ l ∈ range 7, (2 * l + 1) * ∑ i ∈ range rn, if rg a l (i + 1) < -400 then 1 else 0
  · rw [card_sigma]; refine sum_le_sum fun l _ => ?_
    --> l : ℕ;  x✝ : l ∈ range 7  ⊢ #(Icc (-↑l) ↑l ×ˢ …) ≤ …
    rw [card_product, card_filter, Int.card_Icc]; apply Nat.mul_le_mul_right; /-> ⊢ (↑l + 1 - -↑l).toNat ≤ 2 * l + 1 -/ omega
  --> f : Space → ℝ;  hf : Test f
  --> z : ∀ a_1 ∈ (range 7).sigma fun l => Icc (-↑l) ↑l ×ˢ {i ∈ range rn | rg a l (i + 1) < -400}, partialWave (ax (RR a)) a_1.fst a_1.snd.1 f (rm (a_1.snd.2 + 1)) = 0
  --> ⊢ 0 ≤ Hf a f f
  have := sum_radialEnergy_le (w := fun _ => th a) (v := Vr a) (ax (RR a)) 7 hf (fun _ _ => (h.2.2.2.2.1 a ha).1.le) continuous_const.locallyIntegrable
    (Continuous.locallyIntegrable (by fun_prop)) measurable_const (Vr_c a).measurable fun R hR => rad1 h ha (by simp) hR fun i hi n => by linarith [h.2.2.2.2.2.1 a ha i hi]
  --> this : ∑ l ∈ range 7, ∑ m ∈ Icc (-↑l) ↑l, radialEnergy (fun x => th a) (Vr a) l (partialWave (ax (RR a)) l m f) ≤ ∫ (x : Space), th a * (gradSq f x / 2) + Vr a ‖x - ax (RR a)‖ * f x ^ 2
  refine le_trans (sum_nonneg fun l hl => sum_nonneg fun m hm => rad1 h ha (by have := mem_range.1 hl; omega) (test_partialWave hf ..) fun i hi n => z ⟨l,m,i⟩ (by simp only [mem_sigma, mem_product, mem_filter]; exact ⟨hl, hm, mem_range.2 hi, n⟩)) (this.trans_eq ?_)
  --> ⊢ ∫ (x : Space), th a * (gradSq f x / 2) + Vr a ‖x - ax (RR a)‖ * f x ^ 2 = Hf a f f
  change ∫ x, _ + Vs a x*_ = _
  --> ⊢ ∫ (x : Space), th a * (gradSq f x / 2) + Vs a x * f x ^ 2 = Hf a f f
  rw [integral_add (by fun_prop) (by fun_prop), integral_const_mul, integral_div, Hf, f0]; /-> ⊢ th a * ((∫ (a : Space), gradSq f a) / 2) + ∫ (a_1 : Space), Vs a a_1 * f a_1 ^ 2 = th a * ((∫ (x : Space), gradSq f x) / 2) + ∫ (x : Space), Vs a x * (f x * f x) -/ simp only [sq]
end W
end
end

-- Module Basl
section
lemma W.lpa_pos (i) : 0 < Numerics.lpa i := lt_max_of_lt_right (by norm_num)
end

-- Module Eril
def Eril.Facts : Prop :=
  (∀ «d» : ℕ, «d» < (7 : ℕ) → (∀ «u» : ℕ, «u» < (Numerics.«ln0» «d») → (((Numerics.«lce» «d» (Numerics.«lec» «d» «u»)) = ((Numerics.«lpa» (Numerics.«la0» «d» «u»)) + (Numerics.«lpa» (Numerics.«lb0» «d» «u»)))) ∧ ((Numerics.«lcn» «d» (Numerics.«lec» «d» «u»)) = … (the rest restates the numerics in Lean)
section
noncomputable section
namespace W
open QM Numerics Finset Real
local notation "cj" => starRingEnd ℂ
lemma lt_pos : ∀ j < lnt, 0 ≤ lt j := fun _ _ => abs_nonneg _
lemma lpp (a b) : 0 < lpa a + lpa b := add_pos (lpa_pos _) (lpa_pos _)
lemma lX_eq (d u v) : lX d u v = lXf d u v := by
  unfold lX; /-> ⊢ (if d = 0 then lXt0 u v else if d = 1 then lXt1 u v else if d = 2 then lXt2 u v else if d = 3 then lXt3 u v else if d = 4 then lXt4 u v else if d = 5 then lXt5 u v else if d = 6 then lXt6 u v else lXf d u v) = lXf d u v -/ split_ifs <;> subst_vars <;> rfl
lemma lA0_eq (d u v) : lA0 d u v = lA0f d u v := by
  unfold lA0; /-> ⊢ (if d = 0 then lA0t0 u v else if d = 1 then lA0t1 u v else if d = 2 then lA0t2 u v else if d = 3 then lA0t3 u v else if d = 4 then lA0t4 u v else if d = 5 then lA0t5 u v else if d = 6 then lA0t6 u v else lA0f d u v) = lA0f d u v -/ split_ifs <;> subst_vars <;> rfl
lemma lA1_eq (d u v) : lA1 d u v = lA1f d u v := by
  unfold lA1; split_ifs <;> subst_vars <;> rfl
lemma lA2_eq (d u v) : lA2 d u v = lA2f d u v := by
  unfold lA2; split_ifs <;> subst_vars <;> rfl
lemma lA3_eq (d u v) : lA3 d u v = lA3f d u v := by
  unfold lA3; split_ifs <;> subst_vars <;> rfl
lemma lA4_eq (d u v) : lA4 d u v = lA4f d u v := by
  unfold lA4; split_ifs <;> subst_vars <;> rfl
def lJ (a b c d i j k l : ℕ) : ℝ := kab (lpa i) (lpc i) (lpa j) (lpc j) * kab (lpa k) (lpc k) (lpa l) (lpc l) *
  JJ lnt lw lt a b c d (lpa i + lpa j) (cen (lpa i) (lpc i) (lpa j) (lpc j)) (lpa k + lpa l) (cen (lpa k) (lpc k) (lpa l) (lpc l))
def lE (d i j k l : ℕ) := lJ ((lpm i + lpm j - d)/2+d) ((lpm i + lpm j - d)/2) ((lpm k + lpm l - d)/2) ((lpm k + lpm l - d)/2+d) i j k l
lemma lE_sw (d i j k l) : lE d i j k l = lE d k l i j := by
  unfold lE lJ; rw [JJ_sw lt_pos _ _ _ _ (lpp ..) (lpp ..), JJ_cj lt_pos _ _ _ _ (lpp ..) (lpp ..)]; ring
lemma lE_l (d i j k l) : lE d i j k l = lE d j i k l := by
  have a (a A b B) : kab a A b B = kab b B a A := by unfold kab; congr 1; /-> ⊢ -(a * b / (a + b)) * (A - B) ^ 2 = -(b * a / (b + a)) * (B - A) ^ 2 -/ ring
  have b (a A b B) : cen a A b B = cen b B a A := by unfold cen; /-> ⊢ (a * A + b * B) / (a + b) = (b * B + a * A) / (b + a) -/ ring
  unfold lE lJ; rw [a, b, add_comm (lpa i), add_comm (lpm i)]
lemma lE_r (d i j k l) : lE d i j k l = lE d i j l k := by rw [lE_sw, lE_l, lE_sw]
def lT (i j : ℕ) (F : ℕ → ℕ → ℝ) := ∑ l ∈ range (lrn j), lC j l * ∑ k ∈ range (lrn i), lC i k * F (lro i+k) (lro j+l)
def lchi (p : ℕ) (x : Space) : ℂ := ∑ k ∈ range (lrn (lrad p)), lC (lrad p) k * pg (lok p-8) (8-lok p) (lpa (lro (lrad p)+k)) (lpc (lro (lrad p)+k)) x
def lorb (p : ℕ) (x : Space) : ℝ := ∑ k ∈ range (lrn (lrad p)), lC (lrad p) k * eg (lok p) (lpa (lro (lrad p)+k)) (lpc (lro (lrad p)+k)) x
@[fun_prop] lemma lorb_t (p) : Trial (lorb p) := .sum _ fun k _ => (eg_t (lpa_pos _) _ _).const_mul _
lemma lorb_cs (p x) : lorb p x = cs (lchi p x) := by
  simp only [lorb, cs, lchi, Complex.re_sum, Complex.im_sum, ← sum_add_distrib]; congr! 1
  --> a✝ : x✝ ∈ range (lrn (lrad p))
  --> ⊢ lC (lrad p) x✝ * eg (lok p) (lpa (lro (lrad p) + x✝)) (lpc (lro (lrad p) + x✝)) x = (↑(lC (lrad p) x✝) * pg (lok p - 8) (8 - lok p) (lpa (lro (lrad p) + x✝)) (lpc (lro (lrad p) + x✝)) x).re + (↑(lC (lrad p) x✝) * pg (lok p - 8) (8 - lok p) (lpa (lro (lrad p) + x✝)) (lpc (lro (lrad p) + x✝)) x).im
  simp [eg, pg, Ek, cs, Wk]; /-> ⊢ lC (lrad p) x✝ * (((mo (lok p - 8) (8 - lok p) x).re + (mo (lok p - 8) (8 - lok p) x).im) * gs (lpa (lro (lrad p) + x✝)) (lpc (lro (lrad p) + x✝)) x) = lC (lrad p) x✝ * ((mo (lok p - 8) (8 - lok p) x).re * gs (lpa (lro (lrad p) + x✝)) (lpc (lro (lrad p) + x✝)) x) + lC (lrad p) x✝ * ((mo (lok p - 8) (8 - lok p) x).im * gs (lpa (lro (lrad p) + x✝)) (lpc (lro (lrad p) + x✝)) x) -/ ring
lemma lden (p r) : (fun x => cj (lchi p x) * lchi r x) = fun x => ∑ k ∈ range (lrn (lrad r)) ×ˢ range (lrn (lrad p)),
    ((lC (lrad r) k.1 * lC (lrad p) k.2 * kab (lpa (lro (lrad p)+k.2)) (lpc (lro (lrad p)+k.2)) (lpa (lro (lrad r)+k.1)) (lpc (lro (lrad r)+k.1)) : ℝ) : ℂ) *
    pg (8-lok p+(lok r-8)) (lok p-8+(8-lok r)) (lpa (lro (lrad p)+k.2) + lpa (lro (lrad r)+k.1)) (cen (lpa (lro (lrad p)+k.2)) (lpc (lro (lrad p)+k.2)) (lpa (lro (lrad r)+k.1)) (lpc (lro (lrad r)+k.1))) x := by
  ext x; rw [mul_comm, lchi, lchi, map_sum, sum_mul_sum, sum_product]; congr! 2 with l _ k
  --> x : Space;  l : ℕ;  a✝¹ : l ∈ range (lrn (lrad r));  k : ℕ;  a✝ : k ∈ range (lrn (lrad p))  ⊢ (long)
  have := congrArg Complex.ofReal (gs_mul (lpp (lro (lrad p)+k) (lro (lrad r)+l)) (lpc (lro (lrad p)+k)) (lpc (lro (lrad r)+l)) x)
  --> this : ↑(gs (lpa (lro (lrad p) + k)) (lpc (lro (lrad p) + k)) x * gs (lpa (lro (lrad r) + l)) (lpc (lro (lrad r) + l)) x) = ↑(kab (lpa (lro (lrad p) + k)) (lpc (lro (lrad p) + k)) (lpa (lro (lrad r) + l)) (lpc (lro (lrad r) + l)) * gs (lpa (lro (lrad p) + k) + lpa (lro (lrad r) + l)) (cen (lpa (lro (lrad p) + k)) (lpc (lro (lrad p) + k)) (lpa (lro (lrad r) + l)) (lpc (lro (lrad r) + l))) x)
  --> ⊢ (long)
  simp only [pg, map_mul, mo_cj, Complex.conj_ofReal, ← mo_mul, Complex.ofReal_mul] at this ⊢
  --> this : ↑(gs (lpa (lro (lrad p) + k)) (lpc (lro (lrad p) + k)) x) * ↑(gs (lpa (lro (lrad r) + l)) (lpc (lro (lrad r) + l)) x) = ↑(kab (lpa (lro (lrad p) + k)) (lpc (lro (lrad p) + k)) (lpa (lro (lrad r) + l)) (lpc (lro (lrad r) + l))) * ↑(gs … … x)
  --> ⊢ (long)
  linear_combination lC (lrad r) l * lC (lrad p) k * mo (8-lok p) (lok p-8) x * mo (lok r-8) (8-lok r) x * this
lemma lden_int (p r) : Integrable fun x => cj (lchi p x) * lchi r x := by
  rw [lden]; exact integrable_finsetSum _ fun k _ => (pg_int _ _ (lpp ..) _).const_mul _
variable (h : Eril.Facts)
include h
lemma lbf {p} (hp : p < lM) : lb p < lM ∧ lb (lb p) = p ∧ lok (lb p) + lok p = 16 ∧ lrad (lb p) = lrad p ∧ am (lok p) ≤ 3 := by
  have := h.2.2.2.2.1 p hp; /-> this : lb p < lM ∧ lb (lb p) = p ∧ lok (lb p) + lok p = 16 ∧ lrad (lb p) = lrad p ∧ am (lok p) ≤ 3 -/ tauto
lemma lbb (p) : lb (lb p) = p := by
  by_cases hp : p < lM
  --> hp : p < lM
  · exact (lbf h hp).2.1
  --> hp : ¬p < lM
  · simp [lb, hp]
lemma lchi_b {p} (hp : p < lM) (x) : lchi (lb p) x = cj (lchi p x) := by
  obtain ⟨-, -, a, b, -⟩ := lbf h hp
  --> a : lok (lb p) + lok p = 16;  b : lrad (lb p) = lrad p
  simp only [lchi, b, map_sum, map_mul, pg, mo_cj, Complex.conj_ofReal]
  --> ⊢ ∑ x_1 ∈ range (lrn (lrad p)), ↑(lC (lrad p) x_1) * (mo (lok (lb p) - 8) (8 - lok (lb p)) x * ↑(gs (lpa (lro (lrad p) + x_1)) (lpc (lro (lrad p) + x_1)) x)) = ∑ x_1 ∈ range (lrn (lrad p)), ↑(lC (lrad p) x_1) * (mo (8 - lok p) (lok p - 8) x * ↑(gs (lpa (lro (lrad p) + x_1)) (lpc (lro (lrad p) + x_1)) x))
  rw [show lok (lb p)-8 = 8-lok p by omega, show 8-lok (lb p) = lok p-8 by omega]
lemma lAs_eq {d u v} (hd : d < 7) (hu : u < ln0 d) (hv : v < ln0 d) : lAs d u v = lE d (la0 d u) (lb0 d u) (la0 d v) (lb0 d v) := by
  have k {u v} (hu : u < ln0 d) (hv : v < ln0 d) (l : lec d v ≤ lec d u) : lA0 d u v = lE d (la0 d u) (lb0 d u) (la0 d v) (lb0 d v) := by
    rw [lA0_eq, lA0f, if_pos l, lE, lJ, JJ, if_pos (by omega), le]
    congr 1; refine sum_congr rfl fun j hj => ?_
    --> j : ℕ;  hj : j ∈ range lnt  ⊢ (long)
    have hj := mem_range.1 hj
    --> hj : j < lnt  ⊢ (long)
    simp only [lX_eq, lXf, if_neg (show ¬ lec d u+1 ≤ lec d v by omega), Nat.add_sub_cancel, Nat.add_mul_div_left _ _ (Nat.zero_lt_of_lt hj), Nat.div_eq_of_lt hj, zero_add, Nat.add_mul_mod_self_left, Nat.mod_eq_of_lt hj, if_pos l, h.1 d hd u hu, h.1 d hd v hv, lP]
  unfold lAs; split_ifs with l
  --> l : lec d v ≤ lec d u  ⊢ lA0 d u v = lE d (la0 d u) (lb0 d u) (la0 d v) (lb0 d v)
  · exact k hu hv l
  --> l : ¬lec d v ≤ lec d u  ⊢ lA0 d v u = lE d (la0 d u) (lb0 d u) (la0 d v) (lb0 d v)
  · rw [k hv hu (by omega), lE_sw]
lemma ldl {p r} (hp : p < lM) (hr : r < lM) : ld p r < 7 := by
  have a := (lbf h hp).2.2.2.2; have b := (lbf h hr).2.2.2.2
  --> a : am (lok p) ≤ 3;  b : am (lok r) ≤ 3
  unfold am at a b; unfold ld; /-> a : lok p - 8 + (8 - lok p) ≤ 3;  b : lok r - 8 + (8 - lok r) ≤ 3  ⊢ lok p - lok r + (lok r - lok p) < 7 -/ omega
lemma lhalf {p r d} (hp : p < lM) (hr : r < lM) (e : ld p r = d) (R : ℕ → ℝ) (F : ℕ → ℕ → ℝ) (sy : ∀ i j, F i j = F j i) (hR : ∀ u < ln0 d, R u = F (la0 d u) (lb0 d u)) :
    (fun v => ∑ l ∈ range (lrn (lb2 d v)), lC (lb2 d v) l * (fun w => ∑ k ∈ range (lrn (la1 d w)), lC (la1 d w) k * R (lid0 d (lb1 d w) (lro (la1 d w)+k))) (lid1 d (la2 d v) (lro (lb2 d v)+l))) (lid2 d (lrad p) (lrad r)) = lT (lrad p) (lrad r) F := by
  have hd := ldl h hp hr
  --> hd : ld p r < 7
  have a := h.2.2.1 p hp r hr
  --> a : lz2 p r < ln2 (ld p r) ∧ (la2 (ld p r) (lz2 p r) = lrad p ∧ lb2 (ld p r) (lz2 p r) = lrad r ∨ lb2 (ld p r) (lz2 p r) = lrad p ∧ la2 (ld p r) (lz2 p r) = lrad r)
  rw [lz2, e] at a; rw [e] at hd
  --> hd : d < 7
  --> a : lid2 d (lrad p) (lrad r) < ln2 d ∧ (la2 d (lid2 d (lrad p) (lrad r)) = lrad p ∧ lb2 d (lid2 d (lrad p) (lrad r)) = lrad r ∨ lb2 d (lid2 d (lrad p) (lrad r)) = lrad p ∧ la2 d (lid2 d (lrad p) (lrad r)) = lrad r)
  generalize lid2 d (lrad p) (lrad r) = v at *
  --> v : ℕ;  a : v < ln2 d ∧ (la2 d v = lrad p ∧ lb2 d v = lrad r ∨ lb2 d v = lrad p ∧ la2 d v = lrad r)
  --> ⊢ … v = lT (lrad p) (lrad r) F
  trans lT (la2 d v) (lb2 d v) F
  --> ⊢ … = lT (la2 d v) (lb2 d v) F
  · refine sum_congr rfl fun l hl => ?_
    --> l : ℕ;  hl : l ∈ range (lrn (lb2 d v))
    --> ⊢ … = lC (lb2 d v) l * ∑ k ∈ range (lrn (la2 d v)), lC (la2 d v) k * F (lro (la2 d v) + k) (lro (lb2 d v) + l)
    have b := h.2.1 d hd v a.1 l (mem_range.1 hl)
    --> b : la1 d (lid1 d (la2 d v) (lro (lb2 d v) + l)) = la2 d v ∧ lb1 d (lid1 d (la2 d v) (lro (lb2 d v) + l)) = lro (lb2 d v) + l ∧ ∀ k < lrn (la2 d v), lz0 d v k l < ln0 d ∧ (la0 d (lz0 d v k l) = lro (la2 d v) + k ∧ lb0 d (lz0 d v k l) = lro (lb2 d v) + l ∨ lb0 d (lz0 d v k l) = lro (la2 d v) + k ∧ la0 d (lz0 d v k l) = lro (lb2 d v) + l)
    try simp only [and_assoc] at b
    simp only [b.1, b.2.1]; congr 1; refine sum_congr rfl fun k hk => ?_
    --> k : ℕ;  hk : k ∈ range (lrn (la2 d v))
    --> ⊢ lC (la2 d v) k * R (lid0 d (lro (lb2 d v) + l) (lro (la2 d v) + k)) = …
    obtain ⟨c, e | e⟩ := b.2.2 k (mem_range.1 hk) <;> rw [← lz0, hR _ c, e.1, e.2]
    --> c : lz0 d v k l < ln0 d
    --> e : lb0 d (lz0 d v k l) = lro (la2 d v) + k ∧ la0 d (lz0 d v k l) = lro (lb2 d v) + l
    --> ⊢ lC (la2 d v) k * F (lro (lb2 d v) + l) (lro (la2 d v) + k) = …
    rw [sy]
  --> ⊢ lT (la2 d v) (lb2 d v) F = lT (lrad p) (lrad r) F
  rcases a.2 with e | e <;> rw [e.1, e.2]
  --> e : lb2 d v = lrad p ∧ la2 d v = lrad r  ⊢ lT (lrad r) (lrad p) F = lT (lrad p) (lrad r) F
  simp only [lT, mul_sum]; rw [sum_comm]; congr! 2; rw [sy]; /-> a✝¹ : x✝¹ ∈ range (lrn (lrad r));  a✝ : x✝ ∈ range (lrn (lrad p))  ⊢ lC (lrad p) x✝ * (lC (lrad r) x✝¹ * F (lro (lrad p) + x✝) (lro (lrad r) + x✝¹)) = lC (lrad r) x✝¹ * (lC (lrad p) x✝ * F (lro (lrad p) + x✝) (lro (lrad r) + x✝¹)) -/ ring
theorem leri {p q r s} (hp : p < lM) (hq : q < lM) (hr : r < lM) (hs : s < lM) :
    II (GS lnt lw lt) (fun x => cj (lchi p x) * lchi r x) (fun x => cj (lchi q x) * lchi s x) = lS p q r s := by
  rw [lden, lden, II_sum (bd_GS lt_pos) _ _ _ _ (fun _ _ => pg_int _ _ (lpp ..) _) (fun _ _ => pg_int _ _ (lpp ..) _)]
  simp only [II_G lt_pos _ _ _ _ (lpp ..) (lpp ..), ← Complex.ofReal_mul, ← Complex.ofReal_sum]
  congr 1; unfold lS; split_ifs with e
  swap
  --> e : ¬lok p + lok q = lok r + lok s  ⊢ (long)
  · refine sum_eq_zero fun _ _ => sum_eq_zero fun _ _ => ?_
    --> x✝³ : ℕ × ℕ;  x✝² : x✝³ ∈ range (lrn (lrad r)) ×ˢ range (lrn (lrad p));  x✝¹ : ℕ × ℕ
    --> x✝ : x✝¹ ∈ range (lrn (lrad s)) ×ˢ range (lrn (lrad q))  ⊢ (long)
    rw [JJ, if_neg (by omega), mul_zero]
  --> e : lok p + lok q = lok r + lok s  ⊢ (long)
  have := lhalf h hp hr rfl (fun u => lA2 (ld p r) u (lid2 (ld p r) (lrad q) (lrad s))) (fun i j => lT (lrad q) (lrad s) (lE (ld p r) i j))
    (fun i j => by simp only [lT, lE_l _ i j]) (fun u hu => by
      --> u : ℕ;  hu : u < ln0 (ld p r)
      --> ⊢ lA2 (ld p r) u (lid2 (ld p r) (lrad q) (lrad s)) = lT (lrad q) (lrad s) (lE (ld p r) (la0 (ld p r) u) (lb0 (ld p r) u))
      simp only [lA2_eq, lA2f, lA1_eq, lA1f]
      exact lhalf h hq hs (by unfold ld; omega) (lAs (ld p r) u) _ (lE_r _ _ _) fun v hv => lAs_eq h (ldl h hp hr) hu hv)
  --> this : (fun v => ∑ l ∈ range (lrn (lb2 (ld p r) v)), lC (lb2 (ld p r) v) l * (fun w => ∑ k ∈ range (lrn (la1 (ld p r) w)), lC (la1 (ld p r) w) k * lA2 (ld p r) (lid0 (ld p r) (lb1 (ld p r) w) (lro (la1 (ld p r) w) + k)) (lid2 (ld p r) (lrad q) (lrad s))) (lid1 (ld p r) (la2 (ld p r) v) (lro (lb2 (ld p r) v) + l))) (lid2 (ld p r) (lrad p) (lrad r)) = lT (lrad p) (lrad r) fun i j => lT (lrad q) (lrad s) (lE (ld p r) i j)
  --> ⊢ (long)
  simp only [lA4_eq, lA4f, lA3_eq, lA3f]; refine Eq.trans ?_ this.symm
  simp only [lT, sum_product, mul_sum]
  refine sum_congr rfl fun j hj => sum_congr rfl fun i hi => sum_congr rfl fun l hl => sum_congr rfl fun k hk => ?_
  --> j : ℕ;  hj : j ∈ range (lrn (lrad r));  i : ℕ;  hi : i ∈ range (lrn (lrad p));  l : ℕ
  --> hl : l ∈ range (lrn (lrad s));  k : ℕ;  hk : k ∈ range (lrn (lrad q))  ⊢ (long)
  rw [mem_range] at hi hj hk hl
  --> hj : j < lrn (lrad r);  hi : i < lrn (lrad p);  hl : l < lrn (lrad s);  hk : k < lrn (lrad q)
  --> ⊢ (long)
  have m := h.2.2.2.1
  --> m : ∀ p < lM, ∀ k < lrn (lrad p), lpm (lro (lrad p) + k) = am (lok p)  ⊢ (long)
  have J {a b : ℝ} (ha : 0 < a) (hb : 0 < b) (A B) : JJ lnt lw lt (8-lok p+(lok r-8)) (lok p-8+(8-lok r)) (8-lok q+(lok s-8)) (lok q-8+(8-lok s)) a A b B =
      JJ lnt lw lt ((am (lok p)+am (lok r)-ld p r)/2+ld p r) ((am (lok p)+am (lok r)-ld p r)/2) ((am (lok q)+am (lok s)-ld p r)/2) ((am (lok q)+am (lok s)-ld p r)/2+ld p r) a A b B := by
    clear this m; unfold am ld
    rcases le_total (lok p) (lok r) with l | l
    --> hl : l✝ < lrn (lrad s);  l : lok p ≤ lok r  ⊢ (long)
    · congr 1 <;> omega
    --> hl : l✝ < lrn (lrad s);  l : lok r ≤ lok p  ⊢ (long)
    · rw [JJ_cj lt_pos _ _ _ _ ha hb]; congr 1 <;> omega
  rw [lE, m p hp i hi, m r hr j hj, m q hq k hk, m s hs l hl, lJ, J (lpp ..) (lpp ..)]; ring
end W
end
end

-- Module One
def One.Facts : Prop :=
  (((Numerics.«th» (4 : ℕ)) = (0 : ℝ)) ∧ (((Numerics.«vn» (4 : ℕ)) = (1 : ℕ)) ∧ (((Numerics.«vc» (4 : ℕ) (0 : ℕ)) = (1 : ℝ)) ∧ (((Numerics.«vt» (4 : ℕ) (0 : ℕ)) = (0 : ℝ)) ∧ (((0 : ℝ) < (Numerics.«sig»)) ∧ ((Numerics.«lM») ≤ (Numerics.«nK»))))))) ∧
  (∀ «a» : ℕ, «a» < (4 : … (the rest restates the numerics in Lean)
section
noncomputable section
namespace W
open QM Numerics Finset Real
def ip (f g : Space → ℝ) := ∫ x, f x*g x
lemma ip_c (f g) : ip f g = ip g f := by simp only [ip, mul_comm]
lemma ip_sum {ι} (s : Finset ι) {F : ι → Space → ℝ} {g} (hF : ∀ i, Rapid (F i)) (hg : Rapid g) : ip (fun x => ∑ i ∈ s, F i x) g = ∑ i ∈ s, ip (F i) g := by
  simp only [ip, sum_mul]; /-> ⊢ ∫ (x : Space), ∑ i ∈ s, F i x * g x = ∑ i ∈ s, ∫ (x : Space), F i x * g x -/ exact integral_finsetSum _ fun i _ => by have := hF i; /-> i : ι;  x✝ : i ∈ s;  this : Rapid (F i)  ⊢ Integrable (fun x => F i x * g x) volume -/ fun_prop
lemma ip_mul (c : ℝ) (f g) : ip (fun x => c*f x) g = c*ip f g := by simp only [ip, mul_assoc, integral_const_mul]
lemma ip_add {f h g} (a : Rapid f) (b : Rapid h) (c : Rapid g) : ip (fun x => f x + h x) g = ip f g + ip h g := by
  simp only [ip, add_mul]; /-> ⊢ ∫ (x : Space), f x * g x + h x * g x = (∫ (x : Space), f x * g x) + ∫ (x : Space), h x * g x -/ exact integral_add (by fun_prop) (by fun_prop)
lemma ip_lin {ι} (s : Finset ι) (c : ι → ℝ) {F : ι → Space → ℝ} {g} (hF : ∀ i, Rapid (F i)) (hg : Rapid g) : ip (fun x => ∑ i ∈ s, c i*F i x) g = ∑ i ∈ s, c i*ip (F i) g := by
  rw [ip_sum s (fun i => (hF i).const_mul _) hg]; simp only [ip_mul]
lemma ua_pos (m i) : 0 < ua m i := lt_max_of_lt_right (by norm_num)
def ge (k i : ℕ) := eg k (ua (am k) i) (uc (am k) i)
def gt (k i : ℕ) := tg k (ua (am k) i) (uc (am k) i)
@[fun_prop] lemma ge_t (k i) : Trial (ge k i) := eg_t (ua_pos _ _) _ _
@[fun_prop] lemma gt_t (k i) : Trial (gt k i) := tg_t (ua_pos _ _) _ _
def gen (k s i : ℕ) (x : Space) := th s*gt k i x + Vs s x*ge k i x
@[fun_prop] lemma gen_r (k s i) : Rapid (gen k s i) := by unfold gen; /-> ⊢ Rapid fun x => th s * gt k i x + Vs s x * ge k i x -/ fun_prop
lemma Vs_i (s) {f : Space → ℝ} (hf : Rapid f) : ∫ x, Vs s x*f x = ∑ j ∈ range (vn s), vc s j*∫ x, gs (vt s j) (RR s) x*f x := by
  simp only [Vs, Vr, GS, sum_mul, mul_assoc, ← integral_const_mul]
  --> ⊢ ∫ (x : Space), ∑ x_1 ∈ range (vn s), vc s x_1 * (rexp (-vt s x_1 * ‖x - ax (RR s)‖ ^ 2) * f x) = ∑ x ∈ range (vn s), ∫ (a : Space), vc s x * (gs (vt s x) (RR s) a * f a)
  exact integral_finsetSum _ fun j _ => (slr (gs_slow (vt_pos s j) _) hf).integrable.const_mul _
def buK (m i j : ℕ) := kab (ua m i) (uc m i) (ua m j) (uc m j)
lemma uK_s (m i j) : buK m i j = buK m j i := by unfold buK kab; congr 1; /-> ⊢ -(ua m i * ua m j / (ua m i + ua m j)) * (uc m i - uc m j) ^ 2 = -(ua m j * ua m i / (ua m j + ua m i)) * (uc m j - uc m i) ^ 2 -/ ring
lemma dl_cg {k l} {a b : ℝ} (h : k = l → a = b) : dl k l*a = dl k l*b := by by_cases e : k = l <;> simp_all [dl]
lemma TV_eq {k l i j} (s) (hi : i < un (am k)) (hj : j < un (am l)) : ∫ x, Vs s x*(gt k i x*ge l j x) = dl k l*buK (am k) i j*TV (am k) i j s := by
  rw [Vs_i s (by fun_prop)]; simp only [gt, ge, int_T (ua_pos _ _) (ua_pos _ _) _ _ _ _ (vt_pos _ _)]
  --> ⊢ ∑ x ∈ range (vn s), vc s x * (dl k l * kab (ua (am k) i) (uc (am k) i) (ua (am l) j) (uc (am l) j) * iT (am k) (ua (am k) i) (uc (am k) i) (ua (am k) i + ua (am l) j) (cen (ua (am k) i) (uc (am k) i) (ua (am l) j) (uc (am l) j)) (vt s x) (RR s)) = …
  by_cases e : k = l
  --> e : k = l
  · subst e; rw [TV, if_pos ⟨hi, hj⟩, mul_sum]; congr! 1; unfold buK buP; /-> hj : j < un (am k);  a✝ : x✝ ∈ range (vn s)  ⊢ (long) -/ ring
  --> e : ¬k = l
  · simp [dl, e]
lemma jW_eq (m p P t C) : jW m p P t C = jV m p P t C := by
  simp only [jW, jV]; congr 2
  --> ⊢ p * t / (p + t) * (P - C) * (C - P) = -(p * t / (p + t)) * (P - C) ^ 2
  · ring
  --> ⊢ (if m = 0 then p + t else (p + t) ^ (m + 1)) = (p + t) ^ (m + 1)
  · split_ifs with h <;> simp [h]
lemma VVg_eq (e c m s t p P) : VVg e c m s t p P = VVf m s t p P := by
  unfold VVg; split_ifs with h
  swap; /-> h : ¬(s < 4 ∧ cms c = s ∧ cmt c = t ∧ pex e = p)  ⊢ VVf m s t p P = VVf m s t p P -/ rfl
  --> h : s < 4 ∧ cms c = s ∧ cmt c = t ∧ pex e = p
  --> ⊢ ↑m.factorial * π * √π * ∑ i ∈ range (vn s), ∑ j ∈ range (vn t), mT m e c s t i j (P - wc s t i j) = VVf m s t p P
  try simp only [and_assoc] at h
  obtain ⟨-, rfl, rfl, rfl⟩ := h
  --> ⊢ ↑m.factorial * π * √π * ∑ i ∈ range (vn (cms c)), ∑ j ∈ range (vn (cmt c)), mT m e c (cms c) (cmt c) i j (P - wc (cms c) (cmt c) i j) = VVf m (cms c) (cmt c) (pex e) P
  unfold VVf; refine congrArg _ (sum_congr rfl fun i _ => sum_congr rfl fun j _ => ?_)
  --> i : ℕ;  x✝¹ : i ∈ range (vn (cms c));  j : ℕ;  x✝ : j ∈ range (vn (cmt c))
  --> ⊢ … = wk (cms c) (cmt c) i j * jW m (pex e) P (wts (cms c) (cmt c) i j) (wc (cms c) (cmt c) i j)
  simp only [jW_eq, jV, mT, mA, mB, mul_assoc _ (P - _), ← sq]
  generalize pex e + _ = z
  --> z : ℝ
  --> ⊢ (if m = 0 then wk (cms c) (cmt c) i j / (√z * z) * rexp (-(pex e * wts (cms c) (cmt c) i j / z) * (P - wc (cms c) (cmt c) i j) ^ 2) else wk (cms c) (cmt c) i j / (√z * z) * rexp (-(pex e * wts (cms c) (cmt c) i j / z) * (P - wc (cms c) (cmt c) i j) ^ 2) / z ^ m) = wk (cms c) (cmt c) i j * (rexp (-(pex e * wts (cms c) (cmt c) i j / z) * (P - wc (cms c) (cmt c) i j) ^ 2) / (√z * z ^ (m + 1)))
  split_ifs with h
  --> h : m = 0
  --> ⊢ wk (cms c) (cmt c) i j / (√z * z) * rexp (-(pex e * wts (cms c) (cmt c) i j / z) * (P - wc (cms c) (cmt c) i j) ^ 2) = wk (cms c) (cmt c) i j * (rexp (-(pex e * wts (cms c) (cmt c) i j / z) * (P - wc (cms c) (cmt c) i j) ^ 2) / (√z * z ^ (m + 1)))
  · subst h; /-> ⊢ … = wk (cms c) (cmt c) i j * (… / (√z * z ^ (0 + 1))) -/ ring
  --> h : ¬m = 0
  --> ⊢ wk (cms c) (cmt c) i j / (√z * z) * rexp (-(pex e * wts (cms c) (cmt c) i j / z) * (P - wc (cms c) (cmt c) i j) ^ 2) / z ^ m = wk (cms c) (cmt c) i j * (rexp (-(pex e * wts (cms c) (cmt c) i j / z) * (P - wc (cms c) (cmt c) i j) ^ 2) / (√z * z ^ (m + 1)))
  · ring
lemma VV_0 (m i j s t) : VV m i j s t = VV0 m i j s t := by cases m <;> simp [VV, VVa, VVb]
lemma GG_0 (m i j s t) : GG m i j s t = GG0 m i j s t := by cases m <;> simp [GG, GGa, GGb]
lemma VV_eq (k l i j s t) : ∫ x, Vs s x*(Vs t x*(ge k i x*ge l j x)) = dl k l*buK (am k) i j*VVf (am k) s t (ua (am k) i + ua (am k) j) (buP (am k) i j) := by
  rw [Vs_i s (by fun_prop)]; simp only [VVf, jW_eq, wts, mul_sum]; congr! 1 with a
  --> a : ℕ;  a✝ : a ∈ range (vn s)
  --> ⊢ vc s a * ∫ (x : Space), gs (vt s a) (RR s) x * (Vs t x * (ge k i x * ge l j x)) = ∑ i_1 ∈ range (vn t), dl k l * buK (am k) i j * (↑(am k).factorial * π * √π * (wk s t a i_1 * jV (am k) (ua (am k) i + ua (am k) j) (buP (am k) i j) (vt s a + vt t i_1) (wc s t a i_1)))
  have := gs_slow (vt_pos s a) (RR s)
  --> this : Slow (gs (vt s a) (RR s))
  simp only [mul_left_comm _ (Vs t _)]; rw [Vs_i t (by fun_prop), mul_sum]; congr! 1 with b
  --> b : ℕ;  a✝ : b ∈ range (vn t)
  --> ⊢ vc s a * (vc t b * ∫ (x : Space), gs (vt t b) (RR t) x * (gs (vt s a) (RR s) x * (ge k i x * ge l j x))) = dl k l * buK (am k) i j * (↑(am k).factorial * π * √π * (wk s t a b * jV (am k) (ua (am k) i + ua (am k) j) (buP (am k) i j) (vt s a + vt t b) (wc s t a b)))
  have p := vt_pos s a; have q := vt_pos t b
  --> p : 0 ≤ vt s a;  q : 0 ≤ vt t b
  have e (x) : vc s a*vc t b*(gs (vt s a) (RR s) x*gs (vt t b) (RR t) x) = wk s t a b*gs (vt s a+vt t b) (wc s t a b) x := by
    unfold wk wc; split_ifs with z
    --> z : 0 < vt s a + vt t b
    --> ⊢ … = vc s a * vc t b * kab (vt s a) (RR s) (vt t b) (RR t) * gs (vt s a + vt t b) (cen (vt s a) (RR s) (vt t b) (RR t)) x
    · rw [gs_mul z]; /-> ⊢ vc s a * vc t b * (kab (vt s a) (RR s) (vt t b) (RR t) * …) = vc s a * vc t b * kab (vt s a) (RR s) (vt t b) (RR t) * gs (vt s a + vt t b) (cen (vt s a) (RR s) (vt t b) (RR t)) x -/ ring
    --> z : ¬0 < vt s a + vt t b  ⊢ … = vc s a * vc t b * 1 * gs (vt s a + vt t b) 0 x
    · simp [gs, show vt s a = 0 by linarith, show vt t b = 0 by linarith]
  trans wk s t a b*∫ x, gs (vt s a+vt t b) (wc s t a b) x*(ge k i x*ge l j x)
  --> ⊢ … = wk s t a b * ∫ (x : Space), gs (vt s a + vt t b) (wc s t a b) x * (ge k i x * ge l j x)
  · simp only [← integral_const_mul]; congr 1; ext x; /-> x : Space  ⊢ vc s a * (vc t b * (gs (vt t b) (RR t) x * …)) = wk s t a b * (gs (vt s a + vt t b) (wc s t a b) x * (ge k i x * ge l j x)) -/ linear_combination ge k i x*ge l j x*e x
  --> ⊢ wk s t a b * ∫ (x : Space), gs (vt s a + vt t b) (wc s t a b) x * (ge k i x * ge l j x) = …
  rw [ge, ge, int_V (ua_pos _ _) (ua_pos _ _) _ _ _ _ (add_nonneg p q)]
  --> ⊢ wk s t a b * (dl k l * kab (ua (am k) i) (uc (am k) i) (ua (am l) j) (uc (am l) j) * iV (am k) (ua (am k) i + ua (am l) j) (cen (ua (am k) i) (uc (am k) i) (ua (am l) j) (uc (am l) j)) (vt s a + vt t b) (wc s t a b)) = …
  by_cases e : k = l
  --> e : k = l
  · subst e; simp only [iV, jV, nrm, buK, buP, kab, sqrt_div pi_pos.le, ← div_div]
    --> e : ∀ (x : Space), vc s a * vc t b * (gs (vt s a) (RR s) x * gs (vt t b) (RR t) x) = wk s t a b * gs (vt s a + vt t b) (wc s t a b) x
    --> ⊢ (long)
    generalize ua (am k) i + ua (am k) j + (vt s a+vt t b) = z; /-> z : ℝ  ⊢ (long) -/ ring
  --> e : ¬k = l
  · simp [dl, e]
lemma GG_eq {k l i j} (s t) (hi : i < un (am k)) (hj : j < un (am l)) : ip (gen k s i) (gen l t j) = dl k l*GG (am k) s i t j := by
  have : ip (gen k s i) (gen l t j) = th s*th t*(∫ x, gt k i x*gt l j x) + th s*(∫ x, Vs t x*(gt k i x*ge l j x)) + th t*(∫ x, Vs s x*(gt l j x*ge k i x)) + ∫ x, Vs (max s t) x*(Vs (min s t) x*(ge k i x*ge l j x)) := by
    simp (disch := fun_prop) only [← integral_const_mul, ← integral_add, ip, gen]; congr 1; ext x
    --> x : Space
    --> ⊢ (th s * gt k i x + Vs s x * ge k i x) * (th t * gt l j x + Vs t x * ge l j x) = th s * th t * (gt k i x * gt l j x) + th s * (Vs t x * (gt k i x * ge l j x)) + th t * (Vs s x * (gt l j x * ge k i x)) + …
    rcases le_total s t with h | h <;> simp [h] <;> ring
  rw [this, TV_eq t hi hj, TV_eq s hj hi, VV_eq, gt, gt, int_TT (ua_pos _ _) (ua_pos _ _)]
  --> ⊢ th s * th t * (dl k l * kab (ua (am k) i) (uc (am k) i) (ua (am l) j) (uc (am l) j) * iTT (am k) (ua (am k) i) (uc (am k) i) (ua (am l) j) (uc (am l) j)) + th s * (dl k l * buK (am k) i j * TV (am k) i j t) + th t * (dl l k * buK (am l) j i * TV (am l) j i s) + dl k l * buK (am k) i j * VVf (am k) (max s t) (min s t) (ua (am k) i + ua (am k) j) (buP (am k) i j) = dl k l * GG (am k) s i t j
  by_cases e : k = l
  swap; /-> e : ¬k = l -/ simp [dl, e, Ne.symm e]
  --> e : k = l
  subst e; rw [GG_0, GG0, if_pos ⟨hi, hj⟩, VV_0, VV0, if_pos (by omega), VVg_eq, uK_s _ j, buK]
  --> hj : j < un (am k)
  --> this : ip (gen k s i) (gen k t j) = (((th s * th t * ∫ (x : Space), gt k i x * gt k j x) + th s * ∫ (x : Space), Vs t x * (gt k i x * ge k j x)) + th t * ∫ (x : Space), Vs s x * (gt k j x * ge k i x)) + ∫ (x : Space), Vs (max s t) x * (Vs (min s t) x * (ge k i x * ge k j x))
  --> ⊢ (long)
  rcases le_total i j with h | h <;> simp only [h, max_eq_left, max_eq_right, min_eq_left, min_eq_right, buP, cen] <;> ring_nf
def vv (y i s : ℕ) (x : Space) := ∑ a ∈ range (un (am (fk i))), cf y i a*gen (fk i) s a x
def fam (y i : ℕ) (x : Space) := ∑ s ∈ range 5 with msk y i s = 1, vv y i s x
@[fun_prop] lemma vv_r (y i s) : Rapid (vv y i s) := by unfold vv; /-> ⊢ Rapid fun x => ∑ a ∈ range (un (am (fk i))), cf y i a * gen (fk i) s a x -/ fun_prop
@[fun_prop] lemma fam_r (y i) : Rapid (fam y i) := by unfold fam; /-> ⊢ Rapid fun x => ∑ s ∈ range 5 with msk y i s = 1, vv y i s x -/ fun_prop
lemma fam_ip (y i) {g} (hg : Rapid g) : ip (fam y i) g = ∑ s ∈ range 5 with msk y i s = 1, ∑ a ∈ range (un (am (fk i))), cf y i a*ip (gen (fk i) s a) g :=
  (ip_sum _ (vv_r y i) hg).trans (sum_congr rfl fun s _ => ip_lin _ _ (gen_r _ s) hg)
lemma ipn_eq (x y i j) : ip (fam x i) (fam y j) = ipn x y i j := by
  have (s a) (ha : a ∈ range (un (am (fk i)))) : ip (gen (fk i) s a) (fam y j) = if fk i = fk j then Gc y j s a else 0 := by
    rw [ip_c, fam_ip _ _ (gen_r ..), sum_congr rfl fun t _ => sum_congr rfl fun b hb => by rw [ip_c, GG_eq s t (mem_range.1 ha) (mem_range.1 hb)]]
    --> ⊢ ∑ t ∈ range 5 with msk y j t = 1, ∑ b ∈ range (un (am (fk j))), cf y j b * (dl (fk i) (fk j) * GG (am (fk i)) s a t b) = …
    split_ifs with e
    --> e : fk i = fk j  ⊢ … = Gc y j s a
    · rw [e, mem_range] at ha; /-> ha : a < un (am (fk j)) -/ simp [dl, e, Gc, sum_filter, ha]
    --> e : ¬fk i = fk j
    --> ⊢ ∑ t ∈ range 5 with msk y j t = 1, ∑ b ∈ range (un (am (fk j))), cf y j b * (dl (fk i) (fk j) * GG (am (fk i)) s a t b) = 0
    · simp [dl, e]
  rw [fam_ip _ _ (fam_r ..), sum_congr rfl fun s _ => sum_congr rfl fun a ha => by rw [this s a ha], ipn]
  --> ⊢ (∑ s ∈ range 5 with msk x i s = 1, ∑ a ∈ range (un (am (fk i))), cf x i a * if fk i = fk j then Gc y j s a else 0) = if fk i = fk j then ∑ s ∈ range 5, if msk x i s = 1 then ∑ a ∈ range (un (am (fk i))), cf x i a * Gc y j s a else 0 else 0
  split_ifs <;> simp [sum_filter]
def tr (y i : ℕ) (x : Space) := ∑ a ∈ range (un (am (fk i))), cf y i a*ge (fk i) a x
@[fun_prop] lemma tr_t (y i) : Trial (tr y i) := by unfold tr; /-> ⊢ Trial fun x => ∑ a ∈ range (un (am (fk i))), cf y i a * ge (fk i) a x -/ fun_prop
lemma form_lin {Q : (Space → ℝ) → (Space → ℝ) → ℝ} (h : IsForm Trial Q) (n) (c : ℕ → ℝ) {u : ℕ → Space → ℝ} (hu : ∀ i, Trial (u i)) {f} (hf : Trial f) :
    Q (fun x => ∑ i ∈ range n, c i*u i x) f = ∑ i ∈ range n, c i*Q (u i) f := by
  have := h.expand (n := n+1) (u := fun i => if i = n then f else u i) (fun i _ => by split_ifs <;> simp [*]) (fun i => if i = n then 0 else c i) (fun i => if i = n then 1 else 0)
  --> this : Q (∑ i ∈ range (n + 1), (if i = n then 0 else c i) • if i = n then f else u i) (∑ i ∈ range (n + 1), (if i = n then 1 else 0) • if i = n then f else u i) = ∑ i ∈ range (n + 1), ∑ j ∈ range (n + 1), (if i = n then 0 else c i) * Q (if i = n then f else u i) (if j = n then f else u j) * if j = n then 1 else 0
  have z (i) (hi : i ∈ range n) : (i = n) = False := by simp [(mem_range.1 hi).ne]
  simp +contextual only [sum_range_succ, z, if_true, if_false] at this
  --> this : Q (∑ x ∈ range n, c x • u x + 0 • f) (∑ x ∈ range n, 0 • u x + 1 • f) = ∑ x ∈ range n, (∑ x_1 ∈ range n, c x * Q (u x) (u x_1) * 0 + c x * Q (u x) f * 1) + (∑ x ∈ range n, 0 * Q f (u x) * 0 + 0 * Q f f * 1)
  simpa [Finset.sum_fn] using this
lemma tr_H (y i s) {f} (hf : Trial f) : Hf s (tr y i) f = ip (vv y i s) f := by
  unfold tr vv; rw [form_lin (Hf_f s) _ _ (ge_t _) hf, ip_lin _ _ (gen_r _ _) hf.rapid]; congr! 2
  --> a✝ : x✝ ∈ range (un (am (fk i)))  ⊢ Hf s (ge (fk i) x✝) f = ip (gen (fk i) s x✝) f
  unfold gen; rw [ip_add (by fun_prop) (by fun_prop) hf.rapid, ip_mul, Hf, ge, eg_form (ua_pos _ _) _ _ hf]; /-> ⊢ (th s * ∫ (x : Space), tg (fk i) (ua (am (fk i)) x✝) (uc (am (fk i)) x✝) x * f x) + ∫ (x : Space), Vs s x * (eg (fk i) (ua (am (fk i)) x✝) (uc (am (fk i)) x✝) x * f x) = th s * ip (gt (fk i) x✝) f + ip (fun x => Vs s x * eg (fk i) (ua (am (fk i)) x✝) (uc (am (fk i)) x✝) x) f -/ simp only [ip, mul_assoc, gt]
variable (h : One.Facts)
include h
lemma vv4 (y i) : vv y i 4 = tr y i := by ext x; /-> x : Space  ⊢ vv y i 4 x = tr y i x -/ simp [vv, tr, gen, Vs, Vr, GS, h.1]
lemma fam_orb {p} (hp : p < lM) : fam 0 p = lorb p := by
  have k := h.2.2.2.1 p hp
  --> k : fs p = 4 ∧ fk p = lok p ∧ lrn (lrad p) ≤ un (am (lok p)) ∧ ∀ k < un (am (lok p)), k < lrn (lrad p) ∧ Fc p k = lC (lrad p) k ∧ ua (am (lok p)) k = lpa (lro (lrad p) + k) ∧ uc (am (lok p)) k = lpc (lro (lrad p) + k) ∨ lrn (lrad p) ≤ k ∧ Fc p k = 0
  try simp only [and_assoc] at k
  obtain ⟨a, b, c, d⟩ := k
  --> a : fs p = 4;  b : fk p = lok p;  c : lrn (lrad p) ≤ un (am (lok p))
  --> d : ∀ k < un (am (lok p)), k < lrn (lrad p) ∧ Fc p k = lC (lrad p) k ∧ ua (am (lok p)) k = lpa (lro (lrad p) + k) ∧ uc (am (lok p)) k = lpc (lro (lrad p) + k) ∨ lrn (lrad p) ≤ k ∧ Fc p k = 0
  ext x; simp [fam, msk, a, sum_filter, vv4 h, tr, cf, b, lorb]
  --> x : Space
  --> ⊢ ∑ x_1 ∈ range (un (am (lok p))), Fc p x_1 * ge (lok p) x_1 x = ∑ k ∈ range (lrn (lrad p)), lC (lrad p) k * eg (lok p) (lpa (lro (lrad p) + k)) (lpc (lro (lrad p) + k)) x
  rw [← sum_subset (range_mono c) fun k x y => by have := d k (mem_range.1 x); simp at y; /-> k : ℕ;  x : k ∈ range (un (am (lok p)));  this : k < lrn (lrad p) ∧ Fc p k = lC (lrad p) k ∧ ua (am (lok p)) k = lpa (lro (lrad p) + k) ∧ uc (am (lok p)) k = lpc (lro (lrad p) + k) ∨ lrn (lrad p) ≤ k ∧ Fc p k = 0;  y : lrn (lrad p) ≤ k  ⊢ Fc p k * ge (lok p) k x✝ = 0 -/ simp [(this.resolve_left (by omega)).2]]
  --> ⊢ ∑ x_1 ∈ range (lrn (lrad p)), Fc p x_1 * ge (lok p) x_1 x = …
  refine sum_congr rfl fun k x => ?_
  --> k : ℕ;  x : k ∈ range (lrn (lrad p))
  --> ⊢ Fc p k * ge (lok p) k x✝ = lC (lrad p) k * eg (lok p) (lpa (lro (lrad p) + k)) (lpc (lro (lrad p) + k)) x✝
  rw [mem_range] at x
  --> x : k < lrn (lrad p)
  simp [ge, (d k (by omega)).resolve_right (by omega)]
theorem one (r : Rad.Facts) {f} (hf : Trial f) : 0 ≤ ∑ a ∈ range 4, Hf a f f + sig*ip f f + quad nK MM fun i => ip (fam 0 i) f := by
  have f1 (i) : fam 1 i = fun x => ∑ a ∈ range 4, vv 1 i a x := by ext x; /-> x : Space  ⊢ fam 1 i x = ∑ a ∈ range 4, vv 1 i a x -/ simp [fam, msk, sum_filter, sum_range_succ]
  have f2 (i) : fam 2 i = tr 1 i := by ext x; /-> x : Space  ⊢ fam 2 i x = tr 1 i x -/ simp [fam, msk, sum_filter, vv4 h, tr, cf]
  have f3 (i) : fam 3 i = tr 0 i := by ext x; /-> x : Space  ⊢ fam 3 i x = tr 0 i x -/ simp [fam, msk, sum_filter, vv4 h, tr, cf]
  have s1 {a} (ha : a < 4) {g} (hg : Trial g) : 0 ≤ Hf a g g + ∑ l ∈ range (cnt a), ip (fam 0 (fo a+l)) g^2 := by
    have e {l} (hl : l < cnt a) {g} (hg : Trial g) : Hf a (tr 0 (fo a+l)) g = ip (fam 0 (fo a+l)) g := by
      rw [tr_H _ _ _ hg]; congr 1; ext x; /-> x : Space  ⊢ vv 0 (fo a + l) a x = fam 0 (fo a + l) x -/ simp [fam, msk, sum_filter, (h.2.1 a ha l hl).2, show a < 5 by omega, show a ≠ 5 by omega]
    have := IsL2Form.lehmann_operator (ρ := 0) (u := fun l => tr 0 (fo a+l)) (h := fun l => fam 0 (fo a+l)) (n := cnt a) ⟨Hf_f a, fun _ h => h.memLp⟩ (by simpa [FewBelow] using rad3 r ha)
      (fun l hl => ⟨tr_t _ _, (fam_r _ _).memLp, fun g hg => e hl hg⟩) (psd_congr (h.2.2.1 a ha) fun i hi j _ => by rw [e hi (tr_t _ _), ← ipn_eq, f3, ip_c]; simp) g hg
    --> this : (0 * ∫ (x : Space), g x ^ 2) - ∑ i ∈ range (cnt a), (∫ (x : Space), (fam 0 (fo a + i) x - 0 * tr 0 (fo a + i) x) * g x) ^ 2 ≤ Hf a g g
    simp only [zero_mul, sub_zero] at this; unfold ip; /-> this : 0 - ∑ x ∈ range (cnt a), (∫ (x_1 : Space), fam 0 (fo a + x) x_1 * g x_1) ^ 2 ≤ Hf a g g  ⊢ 0 ≤ Hf a g g + ∑ l ∈ range (cnt a), (∫ (x : Space), fam 0 (fo a + l) x * g x) ^ 2 -/ linarith
  obtain ⟨y, hy⟩ : ∃ y : ℕ → ℝ, ∀ i, ip (fam 0 i) f = y i := ⟨_, fun _ => rfl⟩
  have rf := hf.rapid
  --> rf : Rapid f
  let u (x) := ∑ i ∈ range nK, y i*tr 1 i x
  have tu : Trial u := by unfold u; /-> ⊢ Trial fun x => ∑ i ∈ range nK, y i * tr 1 i x -/ fun_prop
  have Hu {g} (hg : Trial g) : ∑ a ∈ range 4, Hf a u g = ∑ i ∈ range nK, y i*ip (fam 1 i) g := by
    simp only [u, form_lin (Hf_f _) _ _ (tr_t 1) hg, tr_H _ _ _ hg, f1, ip_sum _ (vv_r 1 _) hg.rapid, mul_sum]; /-> ⊢ ∑ x ∈ range 4, ∑ x_1 ∈ range nK, y x_1 * ip (vv 1 x_1 x) g = ∑ x ∈ range nK, ∑ i ∈ range 4, y x * ip (vv 1 x i) g -/ exact sum_comm
  have Iu (t l) : ip (fam t l) u = ∑ i ∈ range nK, y i*ipn 2 t i l := by
    simp only [← ipn_eq]; rw [ip_c, ip_lin _ _ (fun i => (tr_t 1 i).rapid) (fam_r _ _)]; /-> ⊢ ∑ i ∈ range nK, y i * ip (tr 1 i) (fam t l) = ∑ x ∈ range nK, y x * ip (fam 2 x) (fam t l) -/ simp only [f2]
  have tw : Trial ((-1:ℝ) • u + f) := isSubspace_trial.closed _ _ _ tu hf
  have A := sum_nonneg (s := range 4) fun a ha => s1 (mem_range.1 ha) tw
  --> A : 0 ≤ ∑ i ∈ range 4, (Hf i (-1 • u + f) (-1 • u + f) + ∑ l ∈ range (cnt i), ip (fam 0 (fo i + l)) (-1 • u + f) ^ 2)
  have e1 (a) : Hf a ((-1:ℝ) • u + f) ((-1:ℝ) • u + f) = Hf a f f - 2*Hf a u f + Hf a u u := by
    have H := Hf_f a
    --> H : IsForm Trial (Hf a)
    rw [H.linear _ tw _ _ _ tu hf, H.symm _ _ tw tu, H.symm _ _ tw hf, H.linear _ tu _ _ _ tu hf, H.linear _ hf _ _ _ tu hf, H.symm _ _ hf tu]; /-> ⊢ -1 * (-1 * Hf a u u + Hf a u f) + (-1 * Hf a u f + Hf a f f) = Hf a f f - 2 * Hf a u f + Hf a u u -/ ring
  have e2 : ∑ a ∈ range 4, ∑ l ∈ range (cnt a), ip (fam 0 (fo a+l)) ((-1:ℝ) • u + f)^2 = quad nK (fun i j => ∑ a ∈ range 4, ∑ l ∈ range (cnt a), BB i (fo a+l)*BB j (fo a+l)) y := by
    simp only [quad_sum]; refine sum_congr rfl fun a ha => sum_congr rfl fun l hl => ?_
    --> a : ℕ;  ha : a ∈ range 4;  l : ℕ;  hl : l ∈ range (cnt a)
    --> ⊢ ip (fam 0 (fo a + l)) (-1 • u + f) ^ 2 = quad nK (fun i j => BB i (fo a + l) * BB j (fo a + l)) y
    have k := (h.2.1 a (mem_range.1 ha) l (mem_range.1 hl)).1
    --> k : fo a + l < nK
    have : ip (fam 0 (fo a+l)) ((-1:ℝ) • u + f) = ∑ i ∈ range nK, y i*BB i (fo a+l) := by
      rw [ip_c]; refine (ip_add (tu.rapid.const_mul (-1)) rf (fam_r _ _)).trans ?_
      --> ⊢ ip (fun x => -1 * u x) (fam 0 (fo a + l)) + ip f (fam 0 (fo a + l)) = ∑ i ∈ range nK, y i * BB i (fo a + l)
      rw [ip_mul, ip_c, Iu, ip_c, hy]; simp [BB, mul_sub, dl, k]; /-> ⊢ -∑ i ∈ range nK, y i * ipn 2 0 i (fo a + l) + y (fo a + l) = y (fo a + l) - ∑ x ∈ range nK, y x * ipn 2 0 x (fo a + l) -/ ring
    rw [this, sq, sum_mul_sum, quad]; congr! 2; /-> a✝¹ : x✝¹ ∈ range nK;  a✝ : x✝ ∈ range nK  ⊢ y x✝¹ * BB x✝¹ (fo a + l) * (y x✝ * BB x✝ (fo a + l)) = y x✝¹ * (BB x✝¹ (fo a + l) * BB x✝ (fo a + l)) * y x✝ -/ ring
  simp only [e1, sum_add_distrib, sum_sub_distrib, ← mul_sum, Hu hf, Hu tu, Iu, e2] at A
  --> A : 0 ≤ ∑ x ∈ range 4, Hf x f f - 2 * ∑ i ∈ range nK, y i * ip (fam 1 i) f + ∑ x ∈ range nK, y x * ∑ i ∈ range nK, y i * ipn 2 1 i x + quad nK (fun i j => ∑ a ∈ range 4, ∑ l ∈ range (cnt a), BB i (fo a + l) * BB j (fo a + l)) y
  let R (i x) := fam 1 i x + ∑ l ∈ range nK, AA i l*fam 0 l x
  have rR (i) : Rapid (R i) := by unfold R; /-> ⊢ Rapid fun x => fam 1 i x + ∑ l ∈ range nK, AA i l * fam 0 l x -/ fun_prop
  have Ri (i) {g} (hg : Rapid g) : ip (R i) g = ip (fam 1 i) g + ∑ l ∈ range nK, AA i l*ip (fam 0 l) g := by
    rw [ip_add (fam_r _ _) (by fun_prop) hg, ip_lin _ _ (fam_r 0) hg]
  have RR (i j) : ip (R i) (R j) = ipn 1 1 i j + ∑ l ∈ range nK, (AA i l*ipn 0 1 l j + AA j l*AF i l) := by
    rw [ip_c, Ri _ (rR _)]; /-> ⊢ ip (fam 1 j) (R i) + ∑ l ∈ range nK, AA j l * ip (fam 0 l) (R i) = … -/ simp only [ip_c (fam _ _) (R i), Ri _ (fam_r _ _), ipn_eq, AF, sum_add_distrib, add_assoc]
  let w (x) := ∑ i ∈ range nK, y i*R i x
  have rw' : Rapid w := by unfold w; /-> ⊢ Rapid fun x => ∑ i ∈ range nK, y i * R i x -/ fun_prop
  have sp : 0 < sig := by simp [h.1]
  have B : 0 ≤ sig*ip f f + 2*ip w f + ip w w/sig := by
    simp (disch := fun_prop) only [ip, ← integral_const_mul, ← integral_div, ← integral_add]
    --> ⊢ 0 ≤ ∫ (a : Space), sig * (f a * f a) + 2 * (w a * f a) + w a * w a / sig
    exact integral_nonneg fun x => (div_nonneg (sq_nonneg (sig*f x+w x)) sp.le).trans_eq (by field_simp; /-> x : Space  ⊢ (sig * f x + w x) ^ 2 = sig * f x * (sig * f x + w x * 2) + w x ^ 2 -/ ring)
  have w1 : ip w f = _ := ip_lin _ _ rR rf
  --> w1 : ip w f = ∑ i ∈ range nK, y i * ip (R i) f
  have w2 : ip w w = ∑ i ∈ range nK, y i*∑ j ∈ range nK, y j*ip (R i) (R j) := by
    refine (ip_lin _ _ rR rw').trans (sum_congr rfl fun i _ => ?_); rw [ip_c, ip_lin _ _ rR (rR _)]; /-> i : ℕ;  x✝ : i ∈ range nK  ⊢ y i * ∑ i_1 ∈ range nK, y i_1 * ip (R i_1) (R i) = y i * ∑ j ∈ range nK, y j * ip (R i) (R j) -/ simp only [ip_c]
  simp only [Ri _ rf, hy, mul_add, sum_add_distrib] at w1
  --> w1 : ip w f = ∑ x ∈ range nK, y x * ip (fam 1 x) f + ∑ x ∈ range nK, y x * ∑ x_1 ∈ range nK, AA x x_1 * y x_1
  have : quad nK MM y = 2*∑ i ∈ range nK, y i*∑ l ∈ range nK, AA i l*y l + ∑ i ∈ range nK, y i*∑ j ∈ range nK, y j*ipn 2 1 j i + quad nK (fun i j => ∑ a ∈ range 4, ∑ l ∈ range (cnt a), BB i (fo a+l)*BB j (fo a+l)) y + ip w w/sig := by
    have s : ∑ i ∈ range nK, y i*∑ j ∈ range nK, y j*ipn 2 1 j i = quad nK (ipn 2 1) y := by
      simp only [mul_sum, quad]; rw [sum_comm]; congr! 2; /-> x✝¹ : ℕ;  a✝¹ : x✝¹ ∈ range nK;  x✝ : ℕ;  a✝ : x✝ ∈ range nK  ⊢ y x✝ * (y x✝¹ * ipn 2 1 x✝¹ x✝) = y x✝¹ * ipn 2 1 x✝¹ x✝ * y x✝ -/ ring
    rw [s, w2]; simp only [quad, MM, ← RR, mul_sum (range nK), sum_div, ← sum_add_distrib (s := range nK)]
    --> ⊢ ∑ x ∈ range nK, ∑ x_1 ∈ range nK, y x * (2 * AA x x_1 + ipn 2 1 x x_1 + ∑ a ∈ range 4, ∑ l ∈ range (cnt a), BB x (fo a + l) * BB x_1 (fo a + l) + ip (R x) (R x_1) / sig) * y x_1 = ∑ x ∈ range nK, ∑ x_1 ∈ range nK, (2 * (y x * (AA x x_1 * y x_1)) + y x * ipn 2 1 x x_1 * y x_1 + (y x * ∑ a ∈ range 4, ∑ l ∈ range (cnt a), BB x (fo a + l) * BB x_1 (fo a + l)) * y x_1 + y x * (y x_1 * ip (R x) (R x_1)) / sig)
    exact sum_congr rfl fun _ _ => sum_congr rfl fun _ _ => by ring
  simp only [hy]; /-> ⊢ 0 ≤ ∑ a ∈ range 4, Hf a f f + sig * ip f f + quad nK MM fun i => y i -/ linarith
end W
end
end

-- Module Rdm
section
noncomputable section
namespace W
open QM Finset SpinOrbitals
local notation "⟪" x "," y "⟫" => inner ℝ x y
lemma pk_inner {X} (v : X → Fock) : PosKernel fun i j => ⟪v i, v j⟫ :=
  ⟨fun _ _ => real_inner_comm _ _, fun n c x => by
    have := real_inner_self_nonneg (x := ∑ i, c i • v (x i))
    rw [sum_inner] at this; simp only [inner_sum, real_inner_smul_left, real_inner_smul_right] at this
    refine this.trans_eq ?_; congr! 2; ring⟩
lemma pk_eq {X} {K L : X → X → ℝ} (h : PosKernel K) (e : ∀ i j, L i j = K i j) : PosKernel L := by
  rwa [show L = K from funext₂ e]
lemma pk_lin {X Y} {K : X → X → ℝ} (h : PosKernel K) (f g : Y → X) (a b : Y → ℝ) :
    PosKernel fun i j => a i*a j*K (f i) (f j) + a i*b j*K (f i) (g j) + b i*a j*K (g i) (f j) + b i*b j*K (g i) (g j) :=
  ⟨fun i j => by rw [h.symm (f i), h.symm (f i), h.symm (g i), h.symm (g i)]; ring, fun n c x => by
    have := h.nonneg (n+n) (Fin.addCases (fun i => c i*a (x i)) fun i => c i*b (x i)) (Fin.addCases (fun i => f (x i)) fun i => g (x i))
    simp only [Fin.sum_univ_add, Fin.addCases_left, Fin.addCases_right, ← sum_add_distrib] at this
    refine this.trans_eq ?_; congr! 2; ring⟩
abbrev P2 := ℕ × ℕ
structure Rd (M : ℕ) (g : ℕ → ℕ → ℝ) (G : ℕ → ℕ → ℕ → ℕ → ℝ) : Prop where
  one : PosKernel fun p r => 2*δ p r - g p r
  Q : PosKernel fun I J : P2 => G I.1 I.2 J.1 J.2 + 4*δ I.1 J.1*δ I.2 J.2 - 2*δ I.1 J.2*δ I.2 J.1
    - 2*δ I.1 J.1*g I.2 J.2 - 2*δ I.2 J.2*g I.1 J.1 + δ I.1 J.2*g I.2 J.1 + δ I.2 J.1*g I.1 J.2
  S : PosKernel fun I J : P2 => G I.1 J.2 I.2 J.1 + δ I.2 J.2*g I.1 J.1 - g I.1 I.2*g J.1 J.2
  T : PosKernel fun I J : P2 => 3*δ I.2 J.2*g I.1 J.1 - G I.1 J.2 I.2 J.1 - 2*G I.1 J.2 J.1 I.2
  C : PosKernel fun p r => 16*g p r - ∑ q ∈ range M, G p q r q
  H : PosKernel fun p r : Fin M => 2*δ p r*(17 - ∑ q ∈ range M, g q q) - (16*g p r - ∑ q ∈ range M, G p q r q)
  P : 0 ≤ 272 - 32*∑ q ∈ range M, g q q + ∑ p ∈ range M, ∑ q ∈ range M, G p q p q
  Z : 0 ≤ 121 - 5*∑ q ∈ range M, g q q - ∑ p ∈ range M, ∑ q ∈ range M, G p q p q - 2*∑ p ∈ range M, ∑ q ∈ range M, G p q q p
def so (s p : ℕ) := 2*p+s%2
lemma δso (s t p q) : δ (so s p) (so t q) = if s%2 = t%2 then δ p q else 0 := by unfold δ so; /-> ⊢ (if 2 * p + s % 2 = 2 * q + t % 2 then 1 else 0) = if s % 2 = t % 2 then if p = q then 1 else 0 else 0 -/ grind
lemma som (s p) : so s p % 2 = s%2 := by unfold so; /-> ⊢ (2 * p + s % 2) % 2 = s % 2 -/ omega
variable (m : SpinOrbitals (· % 2) (spinCount 17 10))
def g1 (p r : ℕ) := ∑ s ∈ range 2, m.γ (so s p) (so s r)
def g2 (p q r u : ℕ) := ∑ s ∈ range 2, ∑ t ∈ range 2, m.Γ (so s p) (so t q) (so s r) (so t u)
lemma s2 (f : ℕ → ℝ) : ∑ s ∈ range 2, f s = f 0 + f 1 := by simp [sum_range_succ]
lemma sso (M) (f : ℕ → ℝ) : ∑ q ∈ range (2*M), f q = ∑ q ∈ range M, (f (so 0 q) + f (so 1 q)) := by
  induction M with
  --> ⊢ ∑ q ∈ range (2 * 0), f q = ∑ q ∈ range 0, (f (so 0 q) + f (so 1 q))
  | zero => simp
  --> n : ℕ;  ih : ∑ q ∈ range (2 * n), f q = ∑ q ∈ range n, (f (so 0 q) + f (so 1 q))
  --> ⊢ ∑ q ∈ range (2 * (n + 1)), f q = ∑ q ∈ range (n + 1), (f (so 0 q) + f (so 1 q))
  | succ n ih => rw [Nat.mul_succ]; simp only [sum_range_succ, ih]; /-> ⊢ ∑ q ∈ range n, (f (so 0 q) + f (so 1 q)) + f (2 * n) + f (2 * n + 1) = ∑ q ∈ range n, (f (so 0 q) + f (so 1 q)) + (f (so 0 n) + f (so 1 n)) -/ simp [so, add_assoc]
lemma Γsw (p q r s) : m.Γ p q r s = m.Γ q p s r := by rw [m.Γ_swap_left, m.Γ_swap_right, neg_neg]
lemma g2_sw (p q r s) : g2 m p q r s = g2 m q p s r := by
  unfold g2; rw [sum_comm]; congr! 2; /-> a✝¹ : x✝¹ ∈ range 2;  a✝ : x✝ ∈ range 2  ⊢ m.Γ (so x✝ p) (so x✝¹ q) (so x✝ r) (so x✝¹ s) = m.Γ (so x✝¹ q) (so x✝ p) (so x✝¹ s) (so x✝ r) -/ exact Γsw ..
lemma g2_c (p q r s) : g2 m p q r s = g2 m r s p q := by unfold g2; congr! 2; /-> a✝¹ : x✝¹ ∈ range 2;  a✝ : x✝ ∈ range 2  ⊢ m.Γ (so x✝¹ p) (so x✝ q) (so x✝¹ r) (so x✝ s) = m.Γ (so x✝¹ r) (so x✝ s) (so x✝¹ p) (so x✝ q) -/ exact m.Γ_comm ..
def NN (n : ℕ) (k : ℝ) (u : Fock) : ℝ := ∑ p ∈ range n, ∑ q ∈ range n, ⟪m.a q (m.a p u), m.a q (m.a p u)⟫ - 2*k*∑ p ∈ range n, ⟪m.a p u, m.a p u⟫ + k*(k+1)*⟪u,u⟫
lemma NN_pos (n) (k : ℤ) (u) : 0 ≤ NN m n k u := by
  induction n generalizing k u with
  | zero =>
    --> ⊢ 0 ≤ NN m 0 (↑k) u
    have : 0 ≤ k*(k+1) := by rcases le_or_gt 0 k with h | h <;> nlinarith
    simp only [NN, range_zero, sum_empty, mul_zero, sub_zero, zero_add]
    --> ⊢ 0 ≤ ↑k * (↑k + 1) * ⟪u,u⟫
    exact mul_nonneg (by exact_mod_cast this) real_inner_self_nonneg
  | succ n ih =>
    --> ih : ∀ (k : ℤ) (u : Fock), 0 ≤ NN m n (↑k) u  ⊢ 0 ≤ NN m (n + 1) (↑k) u
    refine (add_nonneg (ih k (m.c n u)) (ih (k-1) (m.a n u))).trans_eq ?_
    --> ⊢ NN m n (↑k) ((m.c n) u) + NN m n (↑(k - 1)) ((m.a n) u) = NN m (n + 1) (↑k) u
    have a (p) (hp : p ∈ range n) (u) : m.a p (m.c n u) = -m.c n (m.a p u) := by
      rw [m.ac]; /-> ⊢ δ p n • u - (m.c n) ((m.a p) u) = -(m.c n) ((m.a p) u) -/ simp [δ, (mem_range.1 hp).ne]
    have z : m.a n (m.a n u) = 0 := by
      have := m.aa n n u
      --> this : (m.a n) ((m.a n) u) = -(m.a n) ((m.a n) u)
      linear_combination (norm := module) (1/2:ℝ) • this
    have b (p) (hp : p ∈ range n) (u) := m.aa p n u
    --> b : ∀ p ∈ range n, ∀ (u : Fock), (m.a p) ((m.a n) u) = -(m.a n) ((m.a p) u)
    simp only [NN, sum_range_succ, z]
    simp +contextual only [a, b, map_neg, neg_neg, inner_neg_neg, m.inner_c, δ, if_true, one_mul, inner_zero_left, sum_add_distrib, sum_sub_distrib]
    push_cast; ring
def NQ (M : ℕ) (u w : Fock) : ℝ := ⟪u, m.total 0 w⟫ + ⟪u, m.total 1 w⟫ - ∑ q ∈ range (2*M), ⟪m.a q u, m.a q w⟫
lemma NQ_le (M s) (hs : s < 2) (u) : ∑ q ∈ range M, ⟪m.a (so s q) u, m.a (so s q) u⟫ ≤ ⟪u, m.total s u⟫ := by
  have := m.le_total s ((range M).image (so s)) u (by simp [som, Nat.mod_eq_of_lt hs])
  --> this : ∑ p ∈ image (so s) (range M), ⟪(m.a p) u,(m.a p) u⟫ ≤ ⟪u,(m.total s) u⟫
  rwa [sum_image (by intro a _ b _; unfold so; omega)] at this
lemma NQ_pos (M) (u) : 0 ≤ NQ m M u u := by
  have := NQ_le m M 0 (by simp) u; have := NQ_le m M 1 (by simp) u
  --> this✝ : ∑ q ∈ range M, ⟪(m.a (so 0 q)) u,(m.a (so 0 q)) u⟫ ≤ ⟪u,(m.total 0) u⟫
  --> this : ∑ q ∈ range M, ⟪(m.a (so 1 q)) u,(m.a (so 1 q)) u⟫ ≤ ⟪u,(m.total 1) u⟫
  rw [NQ, sso, sum_add_distrib]; /-> ⊢ 0 ≤ ⟪u,(m.total 0) u⟫ + ⟪u,(m.total 1) u⟫ - (∑ x ∈ range M, ⟪(m.a (so 0 x)) u,(m.a (so 0 x)) u⟫ + ∑ x ∈ range M, ⟪(m.a (so 1 x)) u,(m.a (so 1 x)) u⟫) -/ linarith
lemma NQ_pk (M) {X} (v : X → Fock) : PosKernel fun i j => NQ m M (v i) (v j) := by
  have sy (u w) : NQ m M u w = NQ m M w u := by
    unfold NQ; rw [← m.total_symm, ← m.total_symm]; /-> ⊢ ⟪(m.total 0) u,w⟫ + ⟪(m.total 1) u,w⟫ - ∑ q ∈ range (2 * M), ⟪(m.a q) u,(m.a q) w⟫ = ⟪w,(m.total 0) u⟫ + ⟪w,(m.total 1) u⟫ - ∑ q ∈ range (2 * M), ⟪(m.a q) w,(m.a q) u⟫ -/ simp only [real_inner_comm]
  refine ⟨fun _ _ => sy _ _, fun n c x => ?_⟩
  --> n : ℕ;  c : Fin n → ℝ;  x : Fin n → X  ⊢ 0 ≤ ∑ i, ∑ j, c i * NQ m M (v (x i)) (v (x j)) * c j
  have l (w) : NQ m M (∑ i, c i • v (x i)) w = ∑ i, c i * NQ m M (v (x i)) w := by
    simp only [NQ, map_sum, map_smul, sum_inner, real_inner_smul_left, mul_sub, mul_add, sum_add_distrib, sum_sub_distrib, mul_sum]
    --> ⊢ ∑ x_1, c x_1 * ⟪v (x x_1),(m.total 0) w⟫ + ∑ x_1, c x_1 * ⟪v (x x_1),(m.total 1) w⟫ - ∑ x_1 ∈ range (2 * M), ∑ x_2, c x_2 * ⟪(m.a x_1) (v (x x_2)),(m.a x_1) w⟫ = ∑ x_1, c x_1 * ⟪v (x x_1),(m.total 0) w⟫ + ∑ x_1, c x_1 * ⟪v (x x_1),(m.total 1) w⟫ - ∑ x_1, ∑ i ∈ range (2 * M), c x_1 * ⟪(m.a i) (v (x x_1)),(m.a i) w⟫
    rw [sum_comm]
  refine (NQ_pos m M (∑ i, c i • v (x i))).trans_eq ?_
  --> ⊢ NQ m M (∑ i, c i • v (x i)) (∑ i, c i • v (x i)) = ∑ i, ∑ j, c i * NQ m M (v (x i)) (v (x j)) * c j
  rw [l]; congr! 1; rw [sy, l, mul_sum]; congr! 1; rw [sy]; /-> x✝¹ : Fin n;  a✝¹ : x✝¹ ∈ univ;  x✝ : Fin n;  a✝ : x✝ ∈ univ  ⊢ c x✝¹ * (c x✝ * NQ m M (v (x x✝¹)) (v (x x✝))) = c x✝¹ * NQ m M (v (x x✝¹)) (v (x x✝)) * c x✝ -/ ring
lemma δ2 (p : ℕ) : δ (p%2) 1 = 1 - δ (p%2) 0 := by unfold δ; grind
lemma NQa (M p r) : NQ m M (m.a p m.Ψ) (m.a r m.Ψ) = 16*m.γ p r - ∑ q ∈ range (2*M), m.Γ p q r q := by
  simp only [NQ, m.total_a, m.total_Ψ, map_smul, inner_sub_right, real_inner_smul_right, δ2, γ, Γ]
  --> ⊢ ↑(spinCount 17 10 0) * ⟪(m.a p) m.Ψ,(m.a r) m.Ψ⟫ - δ (r % 2) 0 * ⟪(m.a p) m.Ψ,(m.a r) m.Ψ⟫ + (↑(spinCount 17 10 1) * ⟪(m.a p) m.Ψ,(m.a r) m.Ψ⟫ - (1 - δ (r % 2) 0) * ⟪(m.a p) m.Ψ,(m.a r) m.Ψ⟫) - ∑ q ∈ range (2 * M), ⟪(m.a q) ((m.a p) m.Ψ),(m.a q) ((m.a r) m.Ψ)⟫ = 16 * ⟪(m.a p) m.Ψ,(m.a r) m.Ψ⟫ - ∑ q ∈ range (2 * M), ⟪(m.a q) ((m.a p) m.Ψ),(m.a q) ((m.a r) m.Ψ)⟫
  simp [spinCount]; /-> ⊢ 10 * ⟪(m.a p) m.Ψ,(m.a r) m.Ψ⟫ - … + (7 * ⟪(m.a p) m.Ψ,(m.a r) m.Ψ⟫ - …) = 16 * ⟪(m.a p) m.Ψ,(m.a r) m.Ψ⟫ -/ ring
lemma NQc (M p r) (hp : p < 2*M) (hr : r < 2*M) : NQ m M (m.c p m.Ψ) (m.c r m.Ψ) =
    δ p r*(17 - ∑ q ∈ range (2*M), m.γ q q) - (16*m.γ p r - ∑ q ∈ range (2*M), m.Γ p q r q) := by
  have a (q) : ⟪m.a q (m.c p m.Ψ), m.a q (m.c r m.Ψ)⟫ = δ q p*(δ q r - m.γ q r) - δ q r*m.γ q p + δ p r*m.γ q q - m.Γ p q r q := by
    simp only [m.ac, inner_sub_left, inner_sub_right, real_inner_smul_left, real_inner_smul_right, m.G, m.normal]
    --> ⊢ δ q r * (δ q p * 1) - δ q r * ⟪(m.c p) ((m.a q) m.Ψ),m.Ψ⟫ - (δ q p * ⟪m.Ψ,(m.c r) ((m.a q) m.Ψ)⟫ - (δ p r * m.γ q q - m.Γ q r q p)) = …
    rw [real_inner_comm _ m.Ψ, m.adjoint, m.adjoint, m.Γ_comm, Γsw]; simp only [γ]; /-> ⊢ δ q r * (δ q p * 1) - δ q r * ⟪(m.a q) m.Ψ,(m.a p) m.Ψ⟫ - (δ q p * ⟪(m.a q) m.Ψ,(m.a r) m.Ψ⟫ - (δ p r * ⟪(m.a q) m.Ψ,(m.a q) m.Ψ⟫ - m.Γ p q r q)) = δ q p * (δ q r - ⟪(m.a q) m.Ψ,(m.a r) m.Ψ⟫) - δ q r * ⟪(m.a q) m.Ψ,(m.a p) m.Ψ⟫ + δ p r * ⟪(m.a q) m.Ψ,(m.a q) m.Ψ⟫ - m.Γ p q r q -/ ring
  have d (p) (hp : p < 2*M) (f : ℕ → ℝ) : ∑ q ∈ range (2*M), δ q p * f q = f p := by simp [δ, hp]
  simp only [NQ, a, m.total_c, m.total_Ψ, map_smul, inner_add_right, real_inner_smul_right, δ2, m.inner_c, m.normal, sum_add_distrib, sum_sub_distrib, d p hp, d r hr, ← mul_sum]
  rw [← γ, m.γ_comm r p]; simp [spinCount]; /-> ⊢ 10 * (δ p r - m.γ p r) + δ (r % 2) 0 * (δ p r - m.γ p r) + (7 * (δ p r - m.γ p r) + (1 - δ (r % 2) 0) * (δ p r - m.γ p r)) - (δ p r - m.γ p r - m.γ p r + δ p r * ∑ i ∈ range (2 * M), m.γ i i - ∑ x ∈ range (2 * M), m.Γ p x r x) = δ p r * (17 - ∑ i ∈ range (2 * M), m.γ i i) - (16 * m.γ p r - ∑ x ∈ range (2 * M), m.Γ p x r x) -/ ring
def Ef (s t : ℕ) (I : P2) := m.c (so t I.2) (m.a (so s I.1) m.Ψ)
lemma EΨ (s t I) : ⟪Ef m s t I, m.Ψ⟫ = m.γ (so s I.1) (so t I.2) := m.adjoint ..
lemma ΨE (s t I) : ⟪m.Ψ, Ef m s t I⟫ = m.γ (so s I.1) (so t I.2) := by rw [real_inner_comm, EΨ]
lemma Γn (a b c d p q r s) : m.Γ (so a p) (so b q) (so c r) (so d s) = - m.Γ (so a p) (so b q) (so d s) (so c r) := m.Γ_swap_right ..
lemma Tid (I J : P2) : 3*δ I.2 J.2*g1 m I.1 J.1 - g2 m I.1 J.2 I.2 J.1 - 2*g2 m I.1 J.2 J.1 I.2 =
    ⟪Ef m 0 0 I - Ef m 1 1 I, Ef m 0 0 J - Ef m 1 1 J⟫ + 2*(⟪Ef m 0 1 I, Ef m 0 1 J⟫ + ⟪Ef m 1 0 I, Ef m 1 0 J⟫) := by
  simp only [inner_sub_left, inner_sub_right, Ef, m.G, δso, g1, g2, s2, Γn m _ _ _ _ _ _ I.2 J.1]; simp; ring
theorem rd_model (M) : Rd M (g1 m) (g2 m) where
  one := pk_eq ((pk_inner fun p => m.c (so 0 p) m.Ψ).add (pk_inner fun p => m.c (so 1 p) m.Ψ)) fun p r => by
    --> ⊢ 2 * δ p r - g1 m p r = ⟪(m.c (so 0 p)) m.Ψ,(m.c (so 0 r)) m.Ψ⟫ + ⟪(m.c (so 1 p)) m.Ψ,(m.c (so 1 r)) m.Ψ⟫
    simp only [m.inner_c, m.normal, δso, g1, s2, m.γ_comm (so _ p), if_true]; simp only [γ]; /-> ⊢ 2 * δ p r - (⟪(m.a (so 0 r)) m.Ψ,(m.a (so 0 p)) m.Ψ⟫ + ⟪(m.a (so 1 r)) m.Ψ,(m.a (so 1 p)) m.Ψ⟫) = δ p r * 1 - ⟪(m.a (so 0 r)) m.Ψ,(m.a (so 0 p)) m.Ψ⟫ + (δ p r * 1 - ⟪(m.a (so 1 r)) m.Ψ,(m.a (so 1 p)) m.Ψ⟫) -/ ring
  Q := pk_eq (PosKernel.sum (s := range 2) fun s _ => PosKernel.sum (s := range 2) fun t _ => pk_inner fun I : P2 => m.c (so s I.1) (m.c (so t I.2) m.Ψ)) fun I J => by
    --> ⊢ g2 m I.1 I.2 J.1 J.2 + 4 * δ I.1 J.1 * δ I.2 J.2 - 2 * δ I.1 J.2 * δ I.2 J.1 - 2 * δ I.1 J.1 * g1 m I.2 J.2 - 2 * δ I.2 J.2 * g1 m I.1 J.1 + δ I.1 J.2 * g1 m I.2 J.1 + δ I.2 J.1 * g1 m I.1 J.2 = ∑ a ∈ range 2, ∑ a_1 ∈ range 2, ⟪(m.c (so a I.1)) ((m.c (so a_1 I.2)) m.Ψ),(m.c (so a J.1)) ((m.c (so a_1 J.2)) m.Ψ)⟫
    rw [g2_c]; simp only [m.Q, δso, g1, g2, s2, m.γ_comm (so _ J.1), m.γ_comm (so _ J.2) (so _ I.1), m.γ_comm (so _ J.2) (so _ I.2)]; simp; ring
  S := pk_eq (pk_inner fun I : P2 => Ef m 0 0 I + Ef m 1 1 I - g1 m I.1 I.2 • m.Ψ) fun I J => by
    --> ⊢ g2 m I.1 J.2 I.2 J.1 + δ I.2 J.2 * g1 m I.1 J.1 - g1 m I.1 I.2 * g1 m J.1 J.2 = ⟪Ef m 0 0 I + Ef m 1 1 I - g1 m I.1 I.2 • m.Ψ,Ef m 0 0 J + Ef m 1 1 J - g1 m J.1 J.2 • m.Ψ⟫
    simp only [inner_sub_left, inner_sub_right, inner_add_left, inner_add_right, real_inner_smul_left, real_inner_smul_right, EΨ, ΨE, m.normal]
    --> ⊢ … = ⟪Ef m 0 0 I,Ef m 0 0 J⟫ + ⟪Ef m 1 1 I,Ef m 0 0 J⟫ - g1 m I.1 I.2 * m.γ (so 0 J.1) (so 0 J.2) + (⟪Ef m 0 0 I,Ef m 1 1 J⟫ + ⟪Ef m 1 1 I,Ef m 1 1 J⟫ - g1 m I.1 I.2 * m.γ (so 1 J.1) (so 1 J.2)) - (g1 m J.1 J.2 * m.γ (so 0 I.1) (so 0 I.2) + g1 m J.1 J.2 * m.γ (so 1 I.1) (so 1 I.2) - g1 m J.1 J.2 * (g1 m I.1 I.2 * 1))
    simp only [Ef, m.G, δso, g1, g2, s2, Γn m _ _ _ _ _ _ I.2 J.1]; simp; ring
  T := pk_eq ((pk_inner _).add (((pk_inner _).add (pk_inner _)).const_mul (by norm_num))) (Tid m)
  C := pk_eq ((NQ_pk m M fun p => m.a (so 0 p) m.Ψ).add (NQ_pk m M fun p => m.a (so 1 p) m.Ψ)) fun p r => by
    --> ⊢ 16 * g1 m p r - ∑ q ∈ range M, g2 m p q r q = NQ m M ((m.a (so 0 p)) m.Ψ) ((m.a (so 0 r)) m.Ψ) + NQ m M ((m.a (so 1 p)) m.Ψ) ((m.a (so 1 r)) m.Ψ)
    simp only [NQa, sso, g1, g2, s2, sum_add_distrib]; ring
  H := pk_eq ((NQ_pk m M fun p : Fin M => m.c (so 0 p) m.Ψ).add (NQ_pk m M fun p : Fin M => m.c (so 1 p) m.Ψ)) fun p r => by
    --> ⊢ 2 * δ ↑p ↑r * (17 - ∑ q ∈ range M, g1 m q q) - (16 * g1 m ↑p ↑r - ∑ q ∈ range M, g2 m (↑p) q (↑r) q) = NQ m M ((m.c (so 0 ↑p)) m.Ψ) ((m.c (so 0 ↑r)) m.Ψ) + NQ m M ((m.c (so 1 ↑p)) m.Ψ) ((m.c (so 1 ↑r)) m.Ψ)
    have l (s) (p : Fin M) : so s p < 2*M := by unfold so; /-> ⊢ 2 * ↑p + s % 2 < 2 * M -/ omega
    simp only [NQc m M _ _ (l _ _) (l _ _), sso, g1, g2, s2, sum_add_distrib, δso, if_true]; ring
  P := (NN_pos m (2*M) 16 m.Ψ).trans_eq (by
    --> ⊢ NN m (2 * M) (↑16) m.Ψ = 272 - 32 * ∑ q ∈ range M, g1 m q q + ∑ p ∈ range M, ∑ q ∈ range M, g2 m p q p q
    simp only [NN, sso, g1, g2, s2, sum_add_distrib, γ, Γ, m.normal]; push_cast; ring)
  Z := by
    --> ⊢ 0 ≤ 121 - 5 * ∑ q ∈ range M, g1 m q q - ∑ p ∈ range M, ∑ q ∈ range M, g2 m p q p q - 2 * ∑ p ∈ range M, ∑ q ∈ range M, g2 m p q q p
    have t := sum_congr (s₁ := range M) rfl fun p _ => sum_congr (s₁ := range M) rfl fun q _ => Tid m (p,p) (q,q)
    --> t : ∑ p ∈ range M, ∑ q ∈ range M, (3 * δ (p, p).2 (q, q).2 * g1 m (p, p).1 (q, q).1 - g2 m (p, p).1 (q, q).2 (p, p).2 (q, q).1 - 2 * g2 m (p, p).1 (q, q).2 (q, q).1 (p, p).2) = ∑ p ∈ range M, ∑ q ∈ range M, (⟪Ef m 0 0 (p, p) - Ef m 1 1 (p, p),Ef m 0 0 (q, q) - Ef m 1 1 (q, q)⟫ + 2 * (⟪Ef m 0 1 (p, p),Ef m 0 1 (q, q)⟫ + ⟪Ef m 1 0 (p, p),Ef m 1 0 (q, q)⟫))
    have d : ∑ p ∈ range M, ∑ q ∈ range M, 3*δ p q*g1 m p q = 3*∑ p ∈ range M, g1 m p p := by
      rw [mul_sum]; /-> ⊢ ∑ p ∈ range M, ∑ q ∈ range M, 3 * δ p q * g1 m p q = ∑ i ∈ range M, 3 * g1 m i i -/ refine sum_congr rfl fun p hp => by simp [δ, mem_range.1 hp]
    have x : ∑ p ∈ range M, ∑ q ∈ range M, ⟪Ef m 0 1 (p,p), Ef m 0 1 (q,q)⟫ = ∑ p ∈ range M, ∑ q ∈ range M, ⟪Ef m 1 0 (p,p), Ef m 1 0 (q,q)⟫ + ∑ p ∈ range M, (m.γ (so 0 p) (so 0 p) - m.γ (so 1 p) (so 1 p)) := by
      rw [sum_comm, ← sum_add_distrib]; refine sum_congr rfl fun p hp => ?_
      --> p : ℕ;  hp : p ∈ range M  ⊢ ∑ x ∈ range M, ⟪Ef m 0 1 (x, x),Ef m 0 1 (p, p)⟫ = … + …
      simp only [Ef, m.G, δso, Γsw m (so 0 _) (so 1 _)]; /-> ⊢ ∑ x ∈ range M, ((if True then δ x p else 0) * m.γ (so 0 x) (so 0 p) - m.Γ (so 1 p) (so 0 x) (so 1 x) (so 0 p)) = ∑ q ∈ range M, ((if True then δ p q else 0) * m.γ (so 1 p) (so 1 q) - m.Γ (so 1 p) (so 0 q) (so 1 q) (so 0 p)) + … -/ simp [δ, mem_range.1 hp]
    simp only [sum_add_distrib, sum_sub_distrib, d, ← mul_sum] at t
    --> t : 3 * ∑ p ∈ range M, g1 m p p - ∑ x ∈ range M, ∑ x_1 ∈ range M, g2 m x x_1 x x_1 - 2 * ∑ i ∈ range M, ∑ i_1 ∈ range M, g2 m i i_1 i_1 i = ∑ x ∈ range M, ∑ x_1 ∈ range M, ⟪Ef m 0 0 (x, x) - Ef m 1 1 (x, x),Ef m 0 0 (x_1, x_1) - Ef m 1 1 (x_1, x_1)⟫ + 2 * (∑ x ∈ range M, ∑ x_1 ∈ range M, ⟪Ef m 0 1 (x, x),Ef m 0 1 (x_1, x_1)⟫ + ∑ x ∈ range M, ∑ x_1 ∈ range M, ⟪Ef m 1 0 (x, x),Ef m 1 0 (x_1, x_1)⟫)
    rw [x] at t
    --> t : … = … + 2 * (∑ p ∈ range M, ∑ q ∈ range M, ⟪Ef m 1 0 (p, p),Ef m 1 0 (q, q)⟫ + ∑ p ∈ range M, (m.γ (so 0 p) (so 0 p) - m.γ (so 1 p) (so 1 p)) + …)
    simp only [← inner_sum, ← sum_inner] at t
    --> t : … = ⟪∑ i ∈ range M, (Ef m 0 0 (i, i) - Ef m 1 1 (i, i)),∑ i ∈ range M, (Ef m 0 0 (i, i) - Ef m 1 1 (i, i))⟫ + 2 * (⟪∑ i ∈ range M, Ef m 1 0 (i, i),∑ i ∈ range M, Ef m 1 0 (i, i)⟫ + … + ⟪∑ i ∈ range M, Ef m 1 0 (i, i),∑ i ∈ range M, Ef m 1 0 (i, i)⟫)
    have e : ⟪∑ p ∈ range M, (Ef m 0 0 (p,p) - Ef m 1 1 (p,p)), m.Ψ⟫ = ∑ p ∈ range M, (m.γ (so 0 p) (so 0 p) - m.γ (so 1 p) (so 1 p)) := by
      simp only [sum_inner, inner_sub_left, EΨ]
    generalize ∑ p ∈ range M, (Ef m 0 0 (p,p) - Ef m 1 1 (p,p)) = v at *
    --> v : Fock;  t : … = ⟪v,v⟫ + …
    --> e : ⟪v,m.Ψ⟫ = ∑ p ∈ range M, (m.γ (so 0 p) (so 0 p) - m.γ (so 1 p) (so 1 p))
    have a := real_inner_self_nonneg (x := v - (3:ℝ) • m.Ψ)
    --> a : 0 ≤ ⟪v - 3 • m.Ψ,v - 3 • m.Ψ⟫
    simp only [inner_sub_left, inner_sub_right, real_inner_smul_left, real_inner_smul_right, m.normal, real_inner_comm v m.Ψ] at a
    --> a : 0 ≤ ⟪v,v⟫ - 3 * ⟪v,m.Ψ⟫ - (3 * ⟪v,m.Ψ⟫ - 3 * (3 * 1))
    have b := real_inner_self_nonneg (x := ∑ p ∈ range M, Ef m 1 0 (p,p))
    --> b : 0 ≤ ⟪∑ p ∈ range M, Ef m 1 0 (p, p),∑ p ∈ range M, Ef m 1 0 (p, p)⟫
    have c : ∑ p ∈ range M, m.γ (so 1 p) (so 1 p) ≤ 7 := (NQ_le m M 1 (by simp) m.Ψ).trans_eq (by
      --> ⊢ ⟪m.Ψ,(m.total 1) m.Ψ⟫ = 7
      rw [m.total_Ψ, real_inner_smul_right, m.normal]; /-> ⊢ ↑(spinCount 17 10 1) * 1 = 7 -/ simp [spinCount])
    simp only [g1, s2, sum_add_distrib, sum_sub_distrib] at t e ⊢
    --> t : 3 * (∑ x ∈ range M, m.γ (so 0 x) (so 0 x) + ∑ x ∈ range M, m.γ (so 1 x) (so 1 x)) - … - … = ⟪v,v⟫ + 2 * (… + (∑ x ∈ range M, m.γ (so 0 x) (so 0 x) - ∑ x ∈ range M, m.γ (so 1 x) (so 1 x)) + …)
    --> e : ⟪v,m.Ψ⟫ = ∑ x ∈ range M, m.γ (so 0 x) (so 0 x) - ∑ x ∈ range M, m.γ (so 1 x) (so 1 x)
    --> ⊢ 0 ≤ 121 - 5 * (∑ x ∈ range M, m.γ (so 0 x) (so 0 x) + ∑ x ∈ range M, m.γ (so 1 x) (so 1 x)) - … - …
    linarith
def cg (b : ℕ → ℕ) (g : ℕ → ℕ → ℝ) (p r : ℕ) := (g p r + g (b p) (b r))/2
def cG (b : ℕ → ℕ) (G : ℕ → ℕ → ℕ → ℕ → ℝ) (p q r s : ℕ) := (G p q r s + G (b p) (b q) (b r) (b s) - G (b p) (b q) r s - G p q (b r) (b s)
  + G (b p) q (b r) s + G (b p) q r (b s) + G p (b q) (b r) s + G p (b q) r (b s))/4
lemma pk_c {K : P2 → P2 → ℝ} (h : PosKernel K) (b) : PosKernel fun I J : P2 => cG b (fun p q r s => K (p,q) (r,s)) I.1 I.2 J.1 J.2 :=
  pk_eq ((pk_lin h id (fun I => (b I.1,b I.2)) (fun _ => 1/2) (fun _ => -1/2)).add (pk_lin h (fun I : P2 => (b I.1,I.2)) (fun I => (I.1,b I.2)) (fun _ => 1/2) (fun _ => 1/2))) fun I J => by
    simp only [cG, id]; ring
theorem Rd.cx {M g G} (h : Rd M g G) {b : ℕ → ℕ} (hb : ∀ p, b (b p) = p) (hl : ∀ p < M, b p < M) : Rd M (cg b g) (cG b G) := by
  have d1 (p q) : δ (b p) q = δ p (b q) := by unfold δ; /-> ⊢ (if b p = q then 1 else 0) = if p = b q then 1 else 0 -/ grind
  have sb (f : ℕ → ℝ) : ∑ q ∈ range M, f (b q) = ∑ q ∈ range M, f q :=
    sum_nbij' b b (by simpa) (by simpa) (by simp [hb]) (by simp [hb]) (by simp)
  have sx (f : ℕ → ℕ → ℝ) : ∑ q ∈ range M, f (b q) q = ∑ q ∈ range M, f q (b q) := by simpa only [hb] using sb fun q => f q (b q)
  have t1 : ∑ q ∈ range M, cg b g q q = ∑ q ∈ range M, g q q := by
    simp only [cg, ← sum_div, sum_add_distrib, sb fun q => g q q]; /-> ⊢ (∑ x ∈ range M, g x x + ∑ x ∈ range M, g x x) / 2 = ∑ x ∈ range M, g x x -/ ring
  have t2 (G : ℕ → ℕ → ℕ → ℕ → ℝ) (p r) : ∑ q ∈ range M, cG b G p q r q = (∑ q ∈ range M, G p q r q + ∑ q ∈ range M, G (b p) q (b r) q)/2 := by
    simp only [cG, ← sum_div, sum_add_distrib, sum_sub_distrib, fun p r => sb fun q => G p q r q, fun p r => sx fun q s => G p q r s]; /-> ⊢ (∑ x ∈ range M, G p x r x + ∑ q ∈ range M, G (b p) q (b r) q - ∑ q ∈ range M, G (b p) q r (b q) - ∑ x ∈ range M, G p x (b r) (b x) + ∑ q ∈ range M, G (b p) q (b r) q + ∑ q ∈ range M, G (b p) q r (b q) + ∑ x ∈ range M, G p x (b r) (b x) + ∑ x ∈ range M, G p x r x) / 4 = (∑ x ∈ range M, G p x r x + ∑ q ∈ range M, G (b p) q (b r) q) / 2 -/ ring
  have t3 (G : ℕ → ℕ → ℕ → ℕ → ℝ) : ∑ p ∈ range M, ∑ q ∈ range M, cG b G p q p q = ∑ p ∈ range M, ∑ q ∈ range M, G p q p q := by
    simp only [t2, ← sum_div, sum_add_distrib, sb fun p => ∑ q ∈ range M, G p q p q]; /-> ⊢ (∑ x ∈ range M, ∑ q ∈ range M, G x q x q + ∑ x ∈ range M, ∑ q ∈ range M, G x q x q) / 2 = ∑ x ∈ range M, ∑ q ∈ range M, G x q x q -/ ring
  have av {X : Type} {K : X → X → ℝ} (h : PosKernel K) (b : X → X) : PosKernel fun p r => 1/2*(K p r + K (b p) (b r)) := (h.add (h.comp b)).const_mul (by norm_num)
  refine ⟨pk_eq (av h.one b) fun p r => by simp only [cg, d1, hb]; ring, pk_eq (pk_c h.Q b) fun I J => ?_,
    pk_eq (((pk_c h.S b).comp fun I : P2 => (I.1, b I.2)).add (posKernel_rank_one fun I : P2 => (g I.1 (b I.2) - g (b I.1) I.2)/2) ) fun I J => ?_,
    pk_eq ((pk_c h.T b).comp fun I : P2 => (I.1, b I.2)) fun I J => ?_, pk_eq (av h.C b) fun p r => ?_,
    pk_eq (av h.H fun p => ⟨b p, hl _ p.2⟩) fun p r => ?_, by rw [t1, t3]; exact h.P, ?_⟩
  --> I J : P2  ⊢ (long)
  iterate 3 (simp only [cG, cg, d1, hb]; ring)
  --> p r : ℕ
  --> ⊢ 16 * cg b g p r - ∑ q ∈ range M, cG b G p q r q = 1 / 2 * (16 * g p r - ∑ q ∈ range M, G p q r q + (16 * g (b p) (b r) - ∑ q ∈ range M, G (b p) q (b r) q))
  · rw [t2, cg]; /-> ⊢ 16 * ((g p r + g (b p) (b r)) / 2) - (∑ q ∈ range M, G p q r q + ∑ q ∈ range M, G (b p) q (b r) q) / 2 = … -/ ring
  --> p r : Fin M
  --> ⊢ 2 * δ ↑p ↑r * (17 - ∑ q ∈ range M, cg b g q q) - (16 * cg b g ↑p ↑r - ∑ q ∈ range M, cG b G (↑p) q (↑r) q) = 1 / 2 * (2 * δ ↑p ↑r * (17 - ∑ q ∈ range M, g q q) - (16 * g ↑p ↑r - ∑ q ∈ range M, G (↑p) q (↑r) q) + (2 * δ ↑⟨b ↑p, ⋯⟩ ↑⟨b ↑r, ⋯⟩ * (17 - ∑ q ∈ range M, g q q) - (16 * g ↑⟨b ↑p, ⋯⟩ ↑⟨b ↑r, ⋯⟩ - ∑ q ∈ range M, G (↑⟨b ↑p, ⋯⟩) q (↑⟨b ↑r, ⋯⟩) q)))
  · simp only [t2, t1, d1, hb]; rw [cg]; /-> ⊢ … - (16 * ((g ↑p ↑r + g (b ↑p) (b ↑r)) / 2) - (∑ q ∈ range M, G (↑p) q (↑r) q + ∑ q ∈ range M, G (b ↑p) q (b ↑r) q) / 2) = 1 / 2 * (2 * δ ↑p ↑r * (17 - ∑ q ∈ range M, g q q) - … + (2 * δ ↑p ↑r * (17 - ∑ q ∈ range M, g q q) - (16 * g (b ↑p) (b ↑r) - ∑ q ∈ range M, G (b ↑p) q (b ↑r) q))) -/ ring
  --> ⊢ 0 ≤ 121 - 5 * ∑ q ∈ range M, cg b g q q - ∑ p ∈ range M, ∑ q ∈ range M, cG b G p q p q - 2 * ∑ p ∈ range M, ∑ q ∈ range M, cG b G p q q p
  · have e (p q) : cG b G p q q p = cG b (fun p q r s => G p q s r) p q p q := by unfold cG; ring
    simp only [e, t1, t3]; /-> ⊢ 0 ≤ 121 - 5 * ∑ q ∈ range M, g q q - ∑ p ∈ range M, ∑ q ∈ range M, G p q p q - 2 * ∑ p ∈ range M, ∑ q ∈ range M, G p q q p -/ exact h.Z
end W
end
end

-- Module Cert
section
noncomputable section
namespace W
open QM Numerics Finset SpinOrbitals
lemma pk_dual {X} {K L : X → X → ℝ} (h : PosKernel K) (l : PosKernel L) (s : Finset X) : 0 ≤ ∑ i ∈ s, ∑ j ∈ s, K i j*L i j := by
  simpa using (h.mul l).sum_nonneg s (fun _ => 1) id
lemma pk_blk {X} (b : X → ℕ) {K : ℕ → X → X → ℝ} (h : ∀ l, PosKernel (K l)) : PosKernel fun i j => if b i = b j then K (b i) i j else 0 :=
  ⟨fun i j => by rw [(h _).symm]; grind, fun n c x => by
    --> ⊢ 0 ≤ ∑ i, ∑ j, (c i * if b (x i) = b (x j) then K (b (x i)) (x i) (x j) else 0) * c j
    refine ((PosKernel.sum (s := univ.image fun i => b (x i)) fun l _ => (posKernel_rank_one fun i => if b i = l then 1 else 0).mul (h l)).nonneg n c x).trans_eq ?_
    --> ⊢ ∑ i, ∑ j, (c i * ∑ a ∈ image (fun i => b (x i)) univ, ((if b (x i) = a then 1 else 0) * if b (x j) = a then 1 else 0) * K a (x i) (x j)) * c j = …
    congr! 4 with i _ j
    --> i : Fin n;  a✝¹ : i ∈ univ;  j : Fin n;  a✝ : j ∈ univ
    --> ⊢ ∑ a ∈ image (fun i => b (x i)) univ, ((if b (x i) = a then 1 else 0) * if b (x j) = a then 1 else 0) * K a (x i) (x j) = if b (x i) = b (x j) then K (b (x i)) (x i) (x j) else 0
    rw [sum_eq_single (b (x i))] <;> simp +contextual [eq_comm]⟩
lemma pk_Gy {X} (u l : X → ℕ) : PosKernel fun i j => Gy (u i) (l i) (u j) (l j) :=
  pk_eq (pk_blk l fun _ => pk_blk (fun i => yb (u i)) fun b => PosKernel.sum (s := range (yr b)) fun k _ => posKernel_rank_one fun i => ys (u i)*((yd (yo (u i)+k) : ℝ) - 32768)) fun i j => by
    --> ⊢ Gy (u i) (l i) (u j) (l j) = if l i = l j then if yb (u i) = yb (u j) then ∑ a ∈ range (yr (yb (u i))), ys (u i) * (↑(yd (yo (u i) + a)) - 32768) * (ys (u j) * (↑(yd (yo (u j) + a)) - 32768)) else 0 else 0
    have k (u v) (e : yb u = yb v) : Gf u v = ∑ k ∈ range (yr (yb u)), ys u*((yd (yo u+k) : ℝ) - 32768)*(ys v*((yd (yo v+k) : ℝ) - 32768)) := by
      simp only [Gf, yt, ← e]; generalize yr (yb u) = n
      --> n : ℕ
      --> ⊢ ys u * ys v * (↑(∑ k ∈ range n, yd (yo u + k) * yd (yo v + k)) - 32768 * (↑(∑ k ∈ range n, yd (yo u + k)) + ↑(∑ x ∈ range n, yd (yo v + x))) + 1073741824 * ↑n) = ∑ k ∈ range n, …
      induction n with
      --> ⊢ ys u * ys v * (↑(∑ k ∈ range 0, yd (yo u + k) * yd (yo v + k)) - 32768 * (↑(∑ k ∈ range 0, yd (yo u + k)) + ↑(∑ x ∈ range 0, yd (yo v + x))) + 1073741824 * ↑0) = ∑ k ∈ range 0, …
      | zero => simp
      --> ih : ys u * ys v * (↑(∑ k ∈ range n, yd (yo u + k) * yd (yo v + k)) - 32768 * (↑(∑ k ∈ range n, yd (yo u + k)) + ↑(∑ x ∈ range n, yd (yo v + x))) + 1073741824 * ↑n) = ∑ k ∈ range n, ys u * (↑(yd (yo u + k)) - 32768) * (ys v * (↑(yd (yo v + k)) - 32768))
      --> ⊢ ys u * ys v * (↑(∑ k ∈ range (n + 1), yd (yo u + k) * yd (yo v + k)) - 32768 * (↑(∑ k ∈ range (n + 1), yd (yo u + k)) + ↑(∑ x ∈ range (n + 1), yd (yo v + x))) + 1073741824 * ↑(n + 1)) = ∑ k ∈ range (n + 1), …
      | succ n ih => simp only [sum_range_succ]; push_cast at ih ⊢; linear_combination ih
    unfold Gy; congr 1; split_ifs with e
    swap; /-> e : ¬yb (u i) = yb (u j)  ⊢ 0 = 0 -/ simp
    --> e : yb (u i) = yb (u j)  ⊢ Gt (max (u i) (u j)) (max (u i) (u j) - min (u i) (u j)) = …
    rcases le_total (u i) (u j) with h | h <;> simp only [h, max_eq_left, max_eq_right, min_eq_left, min_eq_right, Gt, Nat.sub_sub_self, Nat.sub_le, true_and]
    --> h : u i ≤ u j  ⊢ (if yb (u j) = yb (u i) then Gf (u j) (u i) else 0) = …
    · rw [if_pos e.symm, k _ _ e.symm, e]; congr! 1; /-> x✝ : ℕ;  a✝ : x✝ ∈ range (yr (yb (u j)))  ⊢ ys (u j) * (↑(yd (yo (u j) + x✝)) - 32768) * (ys (u i) * (↑(yd (yo (u i) + x✝)) - 32768)) = ys (u i) * (↑(yd (yo (u i) + x✝)) - 32768) * (ys (u j) * (↑(yd (yo (u j) + x✝)) - 32768)) -/ ring
    --> h : u j ≤ u i  ⊢ (if yb (u i) = yb (u j) then Gf (u i) (u j) else 0) = …
    · rw [if_pos e, k _ _ e]
lemma pk_tan {X} {K : X → X → ℝ} (h : PosKernel K) {ι} (s : Finset ι) (c : ι → ℝ) (x : ι → X) (z : X) :
    0 ≤ ∑ i ∈ s, ∑ j ∈ s, c i*K (x i) (x j)*c j + 2*∑ i ∈ s, K (x i) z*c i + K z z := by
  have := h.sum_nonneg s.insertNone (fun i => i.elim 1 c) (fun i => i.elim z x)
  --> this : 0 ≤ ∑ i ∈ insertNone s, ∑ j ∈ insertNone s, i.elim 1 c * K (i.elim z x) (j.elim z x) * j.elim 1 c
  simp only [sum_insertNone, Option.elim, sum_add_distrib, one_mul, mul_one, h.symm z (x _), mul_comm (c _) (K _ z)] at this; /-> this : 0 ≤ K z z + ∑ x_1 ∈ s, K (x x_1) z * c x_1 + (∑ x_1 ∈ s, K (x x_1) z * c x_1 + ∑ x_1 ∈ s, ∑ x_2 ∈ s, c x_1 * K (x x_1) (x x_2) * c x_2) -/ linarith
def S2 (f : ℕ → ℕ → ℝ) := ∑ p ∈ range lM, ∑ q ∈ range lM, f p q
def S4 (f : ℕ → ℕ → ℕ → ℕ → ℝ) := S2 fun p q => S2 (f p q)
lemma S4a (f) : S4 f = S4 fun p q r s => f q p r s := by
  unfold S4 S2; /-> ⊢ ∑ p ∈ range lM, ∑ q ∈ range lM, (fun p q => ∑ p_1 ∈ range lM, ∑ q_1 ∈ range lM, f p q p_1 q_1) p q = ∑ p ∈ range lM, ∑ q ∈ range lM, (fun p q => ∑ p_1 ∈ range lM, ∑ q_1 ∈ range lM, (fun p q r s => f q p r s) p q p_1 q_1) p q -/ exact sum_comm
lemma S4b (f) : S4 f = S4 fun p q r s => f p r q s := by
  unfold S4 S2; /-> ⊢ ∑ p ∈ range lM, ∑ q ∈ range lM, (fun p q => ∑ p_1 ∈ range lM, ∑ q_1 ∈ range lM, f p q p_1 q_1) p q = ∑ p ∈ range lM, ∑ q ∈ range lM, (fun p q => ∑ p_1 ∈ range lM, ∑ q_1 ∈ range lM, (fun p q r s => f p r q s) p q p_1 q_1) p q -/ exact sum_congr rfl fun _ _ => sum_comm
lemma S4c (f) : S4 f = S4 fun p q r s => f p q s r := by
  unfold S4 S2; /-> ⊢ ∑ p ∈ range lM, ∑ q ∈ range lM, (fun p q => ∑ p_1 ∈ range lM, ∑ q_1 ∈ range lM, f p q p_1 q_1) p q = ∑ p ∈ range lM, ∑ q ∈ range lM, (fun p q => ∑ p_1 ∈ range lM, ∑ q_1 ∈ range lM, (fun p q r s => f p q s r) p q p_1 q_1) p q -/ exact sum_congr rfl fun _ _ => sum_congr rfl fun _ _ => sum_comm
lemma S2d (f : ℕ → ℕ → ℝ) : (S2 fun p q => dl p q*f p q) = ∑ p ∈ range lM, f p p := sum_congr rfl fun p hp => by simp [dl, mem_range.1 hp]
lemma S4d (f : ℕ → ℕ → ℕ → ℕ → ℝ) : (S4 fun p q r s => dl q s*f p q r s) = S2 fun p r => ∑ q ∈ range lM, f p q r q := by
  rw [S4b]; /-> ⊢ (S4 fun p q r s => dl r s * f p r q s) = S2 fun p r => ∑ q ∈ range lM, f p q r q -/ simp only [S4, S2d]
lemma S2add (f g : ℕ → ℕ → ℝ) : S2 f + S2 g = S2 fun p q => f p q + g p q := by simp only [S2, sum_add_distrib]
lemma S4add (f g : ℕ → ℕ → ℕ → ℕ → ℝ) : S4 f + S4 g = S4 fun p q r s => f p q r s + g p q r s := by simp only [S4, S2add]
lemma S2cg {f g : ℕ → ℕ → ℝ} (h : ∀ p < lM, ∀ q < lM, f p q = g p q) : S2 f = S2 g :=
  sum_congr rfl fun p hp => sum_congr rfl fun q hq => h p (mem_range.1 hp) q (mem_range.1 hq)
theorem cert {g G} (h : Rd lM g G) (hk : ∀ p < lM, lok p ≤ 16) : 0 ≤ (S4 fun p q r s => Zf p q r s*G p q r s) + (S2 fun p r => hc p r*g p r) + cst := by
  have dd (p q) : δ p q = dl p q := by simp [δ, dl]
  have D {K L : P2 → P2 → ℝ} (a : PosKernel K) (b : PosKernel L) : 0 ≤ S4 fun p q r s => K (p,q) (r,s)*L (p,q) (r,s) := by
    simpa only [sum_product, S4, S2] using pk_dual a b (range lM ×ˢ range lM)
  have y (t) : PosKernel fun I J : P2 => YG t I.1 I.2 J.1 J.2 := pk_Gy _ _
  have y1 (t) : PosKernel (Y1 t) := pk_Gy _ _
  have Q := D (K := fun I J => YQ I.1 I.2 J.1 J.2) (pk_Gy _ _) h.Q
  --> Q : 0 ≤ S4 fun p q r s => YQ (p, q).1 (p, q).2 (r, s).1 (r, s).2 * (G (p, q).1 (p, q).2 (r, s).1 (r, s).2 + 4 * δ (p, q).1 (r, s).1 * δ (p, q).2 (r, s).2 - 2 * δ (p, q).1 (r, s).2 * δ (p, q).2 (r, s).1 - 2 * δ (p, q).1 (r, s).1 * g (p, q).2 (r, s).2 - 2 * δ (p, q).2 (r, s).2 * g (p, q).1 (r, s).1 + δ (p, q).1 (r, s).2 * g (p, q).2 (r, s).1 + δ (p, q).2 (r, s).1 * g (p, q).1 (r, s).2)
  have S := D (y 1) h.S
  --> S : 0 ≤ S4 fun p q r s => YG 1 (p, q).1 (p, q).2 (r, s).1 (r, s).2 * (G (p, q).1 (r, s).2 (p, q).2 (r, s).1 + δ (p, q).2 (r, s).2 * g (p, q).1 (r, s).1 - g (p, q).1 (p, q).2 * g (r, s).1 (r, s).2)
  have T := D (y 2) h.T
  --> T : 0 ≤ S4 fun p q r s => YG 2 (p, q).1 (p, q).2 (r, s).1 (r, s).2 * (3 * δ (p, q).2 (r, s).2 * g (p, q).1 (r, s).1 - G (p, q).1 (r, s).2 (p, q).2 (r, s).1 - 2 * G (p, q).1 (r, s).2 (r, s).1 (p, q).2)
  have C := pk_dual (y1 0) h.C (range lM)
  --> C : 0 ≤ ∑ i ∈ range lM, ∑ j ∈ range lM, Y1 0 i j * (16 * g i j - ∑ q ∈ range lM, G i q j q)
  have O := pk_dual (y1 2) h.one (range lM)
  --> O : 0 ≤ ∑ i ∈ range lM, ∑ j ∈ range lM, Y1 2 i j * (2 * δ i j - g i j)
  have H : 0 ≤ ∑ p ∈ range lM, ∑ r ∈ range lM, Y1 1 p r*(2*δ p r*(17 - ∑ q ∈ range lM, g q q) - (16*g p r - ∑ q ∈ range lM, G p q r q)) := by
    simpa only [Finset.sum_range] using pk_dual ((y1 1).comp Fin.val) h.H univ
  have P := mul_nonneg (abs_nonneg yP) h.P
  --> P : 0 ≤ |yP| * (272 - 32 * ∑ q ∈ range lM, g q q + ∑ p ∈ range lM, ∑ q ∈ range lM, G p q p q)
  have Z := mul_nonneg (abs_nonneg yZ) h.Z
  --> Z : 0 ≤ |yZ| * (121 - 5 * ∑ q ∈ range lM, g q q - ∑ p ∈ range lM, ∑ q ∈ range lM, G p q p q - 2 * ∑ p ∈ range lM, ∑ q ∈ range lM, G p q q p)
  have V := pk_tan (pk_Gy Prod.fst Prod.snd) (range lM ×ˢ range lM) (fun I => g I.1 I.2) (fun I => (row2 1 I.1 I.2, lok I.1+20-lok I.2)) (row0, 20)
  simp only [sum_product] at V
  --> V : 0 ≤ ∑ x ∈ range lM, ∑ x_1 ∈ range lM, ∑ x_2 ∈ range lM, ∑ x_3 ∈ range lM, g x x_1 * Gy (row2 1 x x_1) (lok x + 20 - lok x_1) (row2 1 x_2 x_3) (lok x_2 + 20 - lok x_3) * g x_2 x_3 + 2 * ∑ x ∈ range lM, ∑ x_1 ∈ range lM, Gy (row2 1 x x_1) (lok x + 20 - lok x_1) row0 20 * g x x_1 + Gy row0 20 row0 20
  change 0 ≤ (S4 fun p q r s => g p q*YG 1 p q r s*g r s) + 2*S2 _ + _ at V
  --> V : 0 ≤ ((S4 fun p q r s => g p q * YG 1 p q r s * g r s) + 2 * S2 fun p q => Gy (row2 1 p q) (lok p + 20 - lok q) row0 20 * g p q) + Gy row0 20 row0 20
  change 0 ≤ S2 _ at C O H
  --> C : 0 ≤ S2 fun p q => Y1 0 p q * (16 * g p q - ∑ q_1 ∈ range lM, G p q_1 q q_1)
  --> O : 0 ≤ S2 fun p q => Y1 2 p q * (2 * δ p q - g p q)
  --> H : 0 ≤ S2 fun p q => Y1 1 p q * (2 * δ p q * (17 - ∑ q ∈ range lM, g q q) - (16 * g p q - ∑ q_1 ∈ range lM, G p q_1 q q_1))
  have z : (S4 fun p q r s => Zf p q r s*G p q r s) = S4 fun p q r s => (Zg p q r s + dl q s*(Y1 1 p r - Y1 0 p r + dl p r*(|yP| - |yZ|)) - dl q r*(2*dl p s*|yZ|))*G p q r s := by
    refine S2cg fun p hp q hq => S2cg fun r hr s hs => ?_
    --> p : ℕ;  hp : p < lM;  q : ℕ;  hq : q < lM;  r : ℕ;  hr : r < lM;  s : ℕ;  hs : s < lM
    --> ⊢ (fun p q r s => Zf p q r s * G p q r s) p q r s = (fun p q r s => …) p q r s
    beta_reduce; congr 1; clear * - hk hp hq hr hs
    --> ⊢ Zf p q r s = … - dl q r * (2 * dl p s * |yZ|)
    have := hk q hq; have := hk r hr; have := hk s hs
    --> this✝¹ : lok q ≤ 16;  this✝ : lok r ≤ 16;  this : lok s ≤ 16
    unfold Zf; split_ifs with a b
    --> a : lok p + lok q = lok r + lok s;  b : q = s ∨ q = r
    --> ⊢ … = Zg p q r s + dl q s * (Y1 1 p r - Y1 0 p r + dl p r * (|yP| - |yZ|)) - dl q r * (2 * dl p s * |yZ|)
    · rfl
    --> a : lok p + lok q = lok r + lok s;  b : ¬(q = s ∨ q = r)  ⊢ Zg p q r s = …
    · simp [dl, not_or.1 b]
    --> a : ¬lok p + lok q = lok r + lok s
    --> ⊢ 0 = Zg p q r s + dl q s * (Y1 1 p r - Y1 0 p r + dl p r * (|yP| - |yZ|)) - dl q r * (2 * dl p s * |yZ|)
    · have z (u l v m) (n : l ≠ m) : Gy u l v m = 0 := by simp [Gy, n]
      have y : dl q s*(Y1 1 p r - Y1 0 p r + dl p r*(|yP| - |yZ|)) = 0 := by
        by_cases e : q = s
        --> e : q = s
        · have n : lok p ≠ lok r := by subst e; /-> hs : q < lM;  this : lok q ≤ 16;  a : ¬lok p + lok q = lok r + lok q -/ omega
          simp [Y1, z _ _ _ _ n, dl, ne_of_apply_ne _ n]
        --> e : ¬q = s
        · simp [dl, e]
      rw [y]; simp (disch := omega) only [Zg, YQ, YG, z]; by_cases e : q = r
      --> e : q = r  ⊢ 0 = 0 + 0 - 0 - 2 * 0 + 0 - dl q r * (2 * dl p s * |yZ|)
      · have n : p ≠ s := by rintro rfl; subst e; /-> hs : p < lM;  this✝ : lok p ≤ 16;  hr : q < lM;  this : lok q ≤ 16;  a : ¬lok p + lok q = lok q + lok p;  y : dl q p * (Y1 1 p q - Y1 0 p q + dl p q * (|yP| - |yZ|)) = 0  ⊢ False -/ omega
        simp [dl, n]
      --> e : ¬q = r  ⊢ 0 = 0 + 0 - 0 - 2 * 0 + 0 - dl q r * (2 * dl p s * |yZ|)
      · simp [dl, e]
  have a1 : (S4 fun p q r s => (YG 1 p q r s - YG 2 p q r s)*G p s q r) = _ := (S4c _).trans (S4b _)
  --> a1 : (S4 fun p q r s => (YG 1 p q r s - YG 2 p q r s) * G p s q r) = S4 fun p q r s => (YG 1 p r s q - YG 2 p r s q) * G p q r s
  have a2 : (S4 fun p q r s => -2*YG 2 p q r s*G p s r q) = _ := ((S4c _).trans (S4b _)).trans (S4c _)
  --> a2 : (S4 fun p q r s => -2 * YG 2 p q r s * G p s r q) = S4 fun p q r s => -2 * YG 2 p s r q * G p q r s
  have a3 := S4d fun p q r s => (YG 1 p q r s + 3*YG 2 p q r s - 2*YQ p q r s)*g p r
  --> a3 : (S4 fun p q r s => dl q s * ((YG 1 p q r s + 3 * YG 2 p q r s - 2 * YQ p q r s) * g p r)) = S2 fun p r => ∑ q ∈ range lM, (YG 1 p q r q + 3 * YG 2 p q r q - 2 * YQ p q r q) * g p r
  have a4 : (S4 fun p q r s => dl p r*(-2*YQ p q r s*g q s)) = _ := ((S4a _).trans (S4c _)).trans (S4d _)
  --> a4 : (S4 fun p q r s => dl p r * (-2 * YQ p q r s * g q s)) = S2 fun p r => ∑ q ∈ range lM, -2 * YQ q p q r * g p r
  have a5 : (S4 fun p q r s => dl p s*(YQ p q r s*g q r)) = _ := (S4a _).trans (S4d _)
  --> a5 : (S4 fun p q r s => dl p s * (YQ p q r s * g q r)) = S2 fun p r => ∑ q ∈ range lM, YQ q p r q * g p r
  have a6 : (S4 fun p q r s => dl q r*(YQ p q r s*g p s)) = _ := (S4c _).trans (S4d _)
  --> a6 : (S4 fun p q r s => dl q r * (YQ p q r s * g p s)) = S2 fun p r => ∑ q ∈ range lM, YQ p q q r * g p r
  have a7 := S4d fun p q r s => dl p r*(4*YQ p q r s - (|yP| - |yZ|)*G p q r s)
  --> a7 : (S4 fun p q r s => dl q s * (dl p r * (4 * YQ p q r s - (|yP| - |yZ|) * G p q r s))) = S2 fun p r => ∑ q ∈ range lM, dl p r * (4 * YQ p q r q - (|yP| - |yZ|) * G p q r q)
  have a8 : (S4 fun p q r s => dl q r*(dl p s*(2*|yZ| *G p q r s - 2*YQ p q r s))) = _ := (S4c _).trans (S4d _)
  --> a8 : (S4 fun p q r s => dl q r * (dl p s * (2 * |yZ| * G p q r s - 2 * YQ p q r s))) = S2 fun p r => ∑ q ∈ range lM, dl p r * (2 * |yZ| * G p q q r - 2 * YQ p q q r)
  have a9 := S4d fun p q r s => (Y1 0 p r - Y1 1 p r)*G p q r s
  --> a9 : (S4 fun p q r s => dl q s * ((Y1 0 p r - Y1 1 p r) * G p q r s)) = S2 fun p r => ∑ q ∈ range lM, (Y1 0 p r - Y1 1 p r) * G p q r q
  simp only [← mul_sum, S2d] at a7 a8 a9
  --> a7 : … = ∑ p ∈ range lM, ∑ i ∈ range lM, (4 * YQ p i p i - (|yP| - |yZ|) * G p i p i)
  --> a8 : … = ∑ p ∈ range lM, ∑ i ∈ range lM, (2 * |yZ| * G p i i p - 2 * YQ p i i p)
  --> a9 : … = S2 fun p r => (Y1 0 p r - Y1 1 p r) * ∑ i ∈ range lM, G p i r i
  have b := S2d fun p r => 2*Y1 2 p r + 2*(17 - ∑ q ∈ range lM, g q q)*Y1 1 p r + (2*trH + 32*|yP| + 5*|yZ|)*g p r
  --> b : (S2 fun p q => dl p q * (2 * Y1 2 p q + 2 * (17 - ∑ q ∈ range lM, g q q) * Y1 1 p q + (2 * trH + 32 * |yP| + 5 * |yZ|) * g p q)) = ∑ p ∈ range lM, (2 * Y1 2 p p + 2 * (17 - ∑ q ∈ range lM, g q q) * Y1 1 p p + (2 * trH + 32 * |yP| + 5 * |yZ|) * g p p)
  simp only [sum_add_distrib, sum_sub_distrib, ← mul_sum] at a7 a8 b
  --> a7 : … = 4 * ∑ i ∈ range lM, ∑ i_1 ∈ range lM, YQ i i_1 i i_1 - (|yP| - |yZ|) * ∑ i ∈ range lM, ∑ i_1 ∈ range lM, G i i_1 i i_1
  --> a8 : … = 2 * |yZ| * ∑ i ∈ range lM, ∑ i_1 ∈ range lM, G i i_1 i_1 i - 2 * ∑ i ∈ range lM, ∑ i_1 ∈ range lM, YQ i i_1 i_1 i
  --> b : … = 2 * ∑ i ∈ range lM, Y1 2 i i + 2 * (17 - ∑ q ∈ range lM, g q q) * ∑ i ∈ range lM, Y1 1 i i + (2 * trH + 32 * |yP| + 5 * |yZ|) * ∑ q ∈ range lM, g q q
  rw [← trH] at b
  --> b : … = 2 * ∑ i ∈ range lM, Y1 2 i i + 2 * (17 - ∑ q ∈ range lM, g q q) * trH + …
  have k4 := congr($a1 + $a2 + $a3 + $a4 + $a5 + $a6 + $a7 + $a8 + $a9)
  have m4 {f1 f2 f3 f4 f5 f6 f7 f8 f9 r1 r2 q s t v z : ℕ → ℕ → ℕ → ℕ → ℝ} {x3 x4 x5 x6 x7 x8 x9 u : ℝ}
      (_ : S4 f1+S4 f2+S4 f3+S4 f4+S4 f5+S4 f6+S4 f7+S4 f8+S4 f9 = S4 r1+S4 r2+x3+x4+x5+x6+x7+x8+x9)
      (_ : 0 ≤ S4 q) (_ : 0 ≤ S4 s) (_ : 0 ≤ S4 t) {u' zz} (_ : 0 ≤ S4 v+u+u') (_ : zz = S4 z)
      (e : S4 q+S4 s+S4 t+S4 v+S4 r1+S4 r2 = S4 f1+S4 f2+S4 f3+S4 f4+S4 f5+S4 f6+S4 f7+S4 f8+S4 f9+S4 z) : 0 ≤ zz+(x3+x4+x5+x6+x9+u)+x7+x8+u' := by
    clear a1 a2 a3 a4 a5 a6 a7 a8 a9 b k4 Q S T C O H P Z V; linarith
  have k := m4 k4 Q S T V z (by simp only [S4add, dd, Zg]; congr 1; ext p q r s; /-> p q r s : ℕ  ⊢ (long) -/ ring)
  have m2 {zz x x7 x8 u c o h b b' : ℝ} (w : ℝ) (_ : 0 ≤ zz+x+x7+x8+u) (_ : 0 ≤ c) (_ : 0 ≤ o) (_ : 0 ≤ h) (_ : b = b') (_ : x+c+o+h = w+b) : 0 ≤ zz+w+x7+x8+u+b' := by linarith
  have k := m2 (S2 fun p r => hc p r*g p r) k C O H b (by
    rw [two_mul (S2 _)]; simp only [S2add, dd, hc]; congr 1; ext p r
    --> p r : ℕ  ⊢ (long)
    simp only [← sum_mul, sum_add_distrib, sum_sub_distrib, ← mul_sum]; ring)
  clear * - k P Z; unfold cst; /-> ⊢ 0 ≤ … + (4 * ∑ p ∈ range lM, ∑ q ∈ range lM, YQ p q p q - 2 * ∑ p ∈ range lM, ∑ q ∈ range lM, YQ p q q p + Gy row0 20 row0 20 + 34 * trH + 2 * ∑ p ∈ range lM, Y1 2 p p + 272 * |yP| + 121 * |yZ|) -/ linarith
end W
end
end

-- Module Blk
section
noncomputable section
namespace W
open QM Numerics Finset
def Good (n : ℕ) (S Z : ℕ → ℕ → ℝ) := ∀ y : ℕ → ℝ, ∃ c : ℕ → ℝ, quad n Z y ≤ 2*∑ i ∈ range n, c i*y i - quad n S c
lemma quad_cg {n} {A B : ℕ → ℕ → ℝ} {x y : ℕ → ℝ} (h : ∀ i < n, ∀ j < n, A i j = B i j) (e : ∀ i < n, x i = y i) : quad n A x = quad n B y :=
  sum_congr rfl fun i hi => sum_congr rfl fun j hj => by rw [mem_range] at hi hj; rw [h i hi j hj, e i hi, e j hj]
lemma Good.cg {n S Z S' Z'} (h : Good n S Z) (a : ∀ i < n, ∀ j < n, S' i j = S i j) (b : ∀ i < n, ∀ j < n, Z' i j = Z i j) : Good n S' Z' := by
  simpa only [Good, quad_cg a fun _ _ => rfl, quad_cg b fun _ _ => rfl] using h
lemma psd_tri {n} {A : ℕ → ℕ → ℝ} (h : psd n fun i j => if j < i then 2*A i j else if i = j then A i j else 0) (s : ∀ i j, A i j = A j i) : psd n A :=
  psd_congr (psd_mul (t := 1/2) (by norm_num) (psd_add h (psd_transpose h))) fun i _ j _ => by rw [s j i]; grind
lemma good_of {n} {S Z A B : ℕ → ℕ → ℝ} {e : ℝ} (he : 0 < e) (sa : ∀ i j, A i j = A j i) (sb : ∀ i j, B i j = B j i)
    (a : psd n fun i j => A i j - S i j) (b : psd n fun i j => B i j - Z i j) {T : ℕ → ℕ → ℝ}
    (hT : ∀ i j, T i j = A i j - ∑ k ∈ range n, ∑ l ∈ range n, A i k*B k l*A j l - if i = j then e else 0)
    (h : psd n fun i j => if j < i then 2*T i j else if i = j then T i j else 0) : Good n S Z := by
  have h := psd_tri h fun i j => by
    --> i j : ℕ  ⊢ T i j = T j i
    rw [hT, hT, sum_comm, sa i j]; congr 1
    --> ⊢ A j i - ∑ y ∈ range n, ∑ x ∈ range n, A i x * B x y * A j y = A j i - ∑ k ∈ range n, ∑ l ∈ range n, A j k * B k l * A i l
    · congr! 3; rw [sb]; /-> a✝¹ : x✝¹ ∈ range n;  a✝ : x✝ ∈ range n  ⊢ A i x✝ * B x✝¹ x✝ * A j x✝¹ = A j x✝¹ * B x✝¹ x✝ * A i x✝ -/ ring
    --> ⊢ (if i = j then e else 0) = if j = i then e else 0
    · simp only [eq_comm]
  --> h : psd n T
  have q (c y : ℕ → ℝ) (hy : ∀ i < n, ∑ j ∈ range n, c j*A j i = y i) : quad n A c = ∑ i ∈ range n, c i*y i ∧ quad n B y + ∑ i ∈ range n, e*c i^2 ≤ quad n A c := by
    constructor
    --> ⊢ quad n A c = ∑ i ∈ range n, c i * y i
    · rw [quad, sum_comm]; /-> ⊢ ∑ y ∈ range n, ∑ x ∈ range n, c x * A x y * c y = ∑ i ∈ range n, c i * y i -/ exact sum_congr rfl fun i hi => by rw [← sum_mul, hy i (mem_range.1 hi), mul_comm]
    --> ⊢ quad n B y + ∑ i ∈ range n, e * c i ^ 2 ≤ quad n A c
    have : 0 ≤ quad n T c := h c
    rw [funext₂ hT, quad_sub, quad_sub, quad_diagonal] at this
    --> this : 0 ≤ quad n A c - quad n (fun a b => ∑ k ∈ range n, ∑ l ∈ range n, A a k * B k l * A b l) c - ∑ i ∈ range n, e * c i ^ 2
    rw [← quad_cg (fun _ _ _ _ => rfl) hy, quad_conj]; unfold quad at *; linarith
  let ex (c : Fin n → ℝ) (i : ℕ) : ℝ := if h : i < n then c ⟨i,h⟩ else 0
  let L := Matrix.vecMulLinear (Matrix.of fun i j : Fin n => A i j)
  have l (c) (i) (hi : i < n) : ∑ j ∈ range n, ex c j*A j i = L c ⟨i,hi⟩ := by simp [Finset.sum_range, ex, L, Matrix.vecMul, dotProduct]
  have inj : Function.Injective L := (injective_iff_map_eq_zero L).2 fun c hc => by
    --> c : Fin n → ℝ;  hc : L c = 0  ⊢ c = 0
    obtain ⟨u, v⟩ := q (ex c) 0 fun i hi => by rw [l c i hi, hc]; /-> i : ℕ;  hi : i < n  ⊢ 0 ⟨i, hi⟩ = 0 i -/ rfl
    --> u : quad n A (ex c) = ∑ i ∈ range n, ex c i * 0 i
    --> v : quad n B 0 + ∑ i ∈ range n, e * ex c i ^ 2 ≤ quad n A (ex c)
    rw [u] at v; simp [quad] at v
    --> v : ∑ i ∈ range n, e * ex c i ^ 2 ≤ 0
    ext i
    --> i : Fin n  ⊢ c i = 0 i
    simpa [ex, he.ne'] using (sum_eq_zero_iff_of_nonneg fun _ _ => by positivity).1 (v.antisymm (by positivity)) i (by simp)
  intro y
  --> y : ℕ → ℝ  ⊢ ∃ c, quad n Z y ≤ 2 * ∑ i ∈ range n, c i * y i - quad n S c
  obtain ⟨c, hc⟩ := LinearMap.surjective_of_injective inj fun i => y i
  --> c : Fin n → ℝ;  hc : L c = fun i => y ↑i
  obtain ⟨u, v⟩ := q (ex c) y fun i hi => by rw [l c i hi, hc]
  --> u : quad n A (ex c) = ∑ i ∈ range n, ex c i * y i
  --> v : quad n B y + ∑ i ∈ range n, e * ex c i ^ 2 ≤ quad n A (ex c)
  have : 0 ≤ ∑ i ∈ range n, e*ex c i^2 := by positivity
  exact ⟨ex c, by linarith [quad_le a (ex c), quad_le b y]⟩
variable {X : Type} [DecidableEq X]
structure Sy (s : Finset X) (σ τ : X → X) (L : X → ℕ) : Prop where
  ss : ∀ I, σ (σ I) = I
  tt : ∀ I, τ (τ I) = I
  ts : ∀ I, τ (σ I) = σ (τ I)
  ms : ∀ I ∈ s, σ I ∈ s
  mt : ∀ I ∈ s, τ I ∈ s
  ls : ∀ I ∈ s, L (σ I) = L I
  lt : ∀ I ∈ s, L (τ I) = L I
  l7 : ∀ I ∈ s, L I < 7
def prj (σ τ : X → X) (a b : ℝ) (f : X → ℝ) (I : X) := f I + a*f (σ I) + b*f (τ I) + a*b*f (σ (τ I))
def Cov (s : Finset X) (σ τ : X → X) (L : X → ℕ) (a b : ℝ) (l n : ℕ) (R : ℕ → X) (w : ℕ → ℝ) :=
  ∀ I ∈ s, L I = l → (σ I = I ∧ a = -1 ∨ τ I = I ∧ b = -1 ∨ σ (τ I) = I ∧ a*b = -1) ∨
    ∑ i ∈ range n, w i * prj σ τ 1 1 (fun J => if R i = J then 1 else 0) I = 4
def PM : Finset ℝ := {1,-1}
lemma pm_mem {a} : a ∈ PM ↔ a = 1 ∨ a = -1 := by simp [PM]
lemma pm_sum (f : ℝ → ℝ) : ∑ a ∈ PM, f a = f 1 + f (-1) := sum_pair (by norm_num)
variable {s : Finset X} {σ τ : X → X} {L : X → ℕ} (h : Sy s σ τ L)
include h
lemma Sy.adj (a b) (f g : X → ℝ) : ∑ I ∈ s, f I * prj σ τ a b g I = ∑ I ∈ s, prj σ τ a b f I * g I := by
  have k {σ : X → X} (ss : ∀ I, σ (σ I) = I) (ms : ∀ I ∈ s, σ I ∈ s) : ∑ I ∈ s, f I*g (σ I) = ∑ I ∈ s, f (σ I)*g I :=
    sum_nbij' σ σ ms ms (by simp [ss]) (by simp [ss]) (by simp [ss])
  simp only [prj, mul_add, add_mul, sum_add_distrib, mul_left_comm (f _), mul_assoc, ← mul_sum]
  --> ⊢ ∑ x ∈ s, f x * g x + a * ∑ i ∈ s, f i * g (σ i) + b * ∑ i ∈ s, f i * g (τ i) + a * (b * ∑ i ∈ s, f i * g (σ (τ i))) = ∑ x ∈ s, f x * g x + a * ∑ i ∈ s, f (σ i) * g i + b * ∑ i ∈ s, f (τ i) * g i + a * (b * ∑ i ∈ s, f (σ (τ i)) * g i)
  rw [k h.ss h.ms, k h.tt h.mt, k (σ := fun I => σ (τ I)) (by simp [h.ts, h.ss, h.tt]) fun I i => h.ms _ (h.mt _ i)]
lemma Sy.red {a b l n R w} (ha : a ∈ PM) (hb : b ∈ PM) (c : Cov s σ τ L a b l n R w) (hR : ∀ i < n, R i ∈ s ∧ L (R i) = l) (f g : X → ℝ) :
    ∑ I ∈ s, (if L I = l then f I else 0) * prj σ τ a b g I = ∑ i ∈ range n, w i/4 * prj σ τ a b f (R i) * prj σ τ a b g (R i) := by
  rw [pm_mem] at ha hb
  --> ha : a = 1 ∨ a = -1;  hb : b = 1 ∨ b = -1
  let F (I) := if L I = l then prj σ τ a b f I * prj σ τ a b g I else 0
  have e1 (I) : prj σ τ a b g I = prj σ τ a b (fun I => prj σ τ a b g I/4) I := by
    rcases ha with rfl | rfl <;> rcases hb with rfl | rfl <;> simp only [prj, h.ss, h.tt, h.ts] <;> ring
  rw [sum_congr rfl fun I _ => congrArg _ (e1 I), h.adj]
  --> ⊢ ∑ I ∈ s, prj σ τ a b (fun I => if L I = l then f I else 0) I * (prj σ τ a b g I / 4) = …
  trans ∑ I ∈ s, (∑ i ∈ range n, w i * prj σ τ 1 1 (fun J => if R i = J then 1 else 0) I) * (F I/16)
  --> ⊢ … = ∑ I ∈ s, (∑ i ∈ range n, w i * prj σ τ 1 1 (fun J => if R i = J then 1 else 0) I) * (F I / 16)
  · refine sum_congr rfl fun I i => ?_
    --> I : X;  i : I ∈ s
    --> ⊢ prj σ τ a b (fun I => if L I = l then f I else 0) I * (prj σ τ a b g I / 4) = (∑ i ∈ range n, w i * prj σ τ 1 1 (fun J => if R i = J then 1 else 0) I) * (F I / 16)
    rw [prj, h.ls _ i, h.ls _ (h.mt _ i), h.lt _ i]
    --> ⊢ ((((if L I = l then f I else 0) + a * if L I = l then f (σ I) else 0) + b * if L I = l then f (τ I) else 0) + a * b * if L I = l then f (σ (τ I)) else 0) * (prj σ τ a b g I / 4) = …
    by_cases e : L I = l <;> simp only [F, e, if_true, if_false]
    swap; /-> e : ¬L I = l  ⊢ (0 + a * 0 + b * 0 + a * b * 0) * (prj σ τ a b g I / 4) = … * (0 / 16) -/ ring
    --> e : L I = l
    --> ⊢ (f I + a * f (σ I) + b * f (τ I) + a * b * f (σ (τ I))) * (prj σ τ a b g I / 4) = … * (prj σ τ a b f I * prj σ τ a b g I / 16)
    rcases c I i e with z | z
    --> z : σ I = I ∧ a = -1 ∨ τ I = I ∧ b = -1 ∨ σ (τ I) = I ∧ a * b = -1
    · have : prj σ τ a b g I = 0 := by
        unfold prj
        --> ⊢ g I + a * g (σ I) + b * g (τ I) + a * b * g (σ (τ I)) = 0
        rcases z with ⟨z, rfl⟩ | ⟨z, rfl⟩ | ⟨z, y⟩
        --> z : σ I = I;  ha : -1 = 1 ∨ -1 = -1;  c : Cov s σ τ L (-1) b l n R w
        --> e1 : ∀ (I : X), prj σ τ (-1) b g I = prj σ τ (-1) b (fun I => prj σ τ (-1) b g I / 4) I
        --> ⊢ g I + -1 * g (σ I) + b * g (τ I) + -1 * b * g (σ (τ I)) = 0
        · rw [← h.ts, z]; /-> ⊢ g I + -1 * g I + b * g (τ I) + -1 * b * g (τ I) = 0 -/ ring
        --> z : τ I = I;  hb : -1 = 1 ∨ -1 = -1;  c : Cov s σ τ L a (-1) l n R w
        --> e1 : ∀ (I : X), prj σ τ a (-1) g I = prj σ τ a (-1) (fun I => prj σ τ a (-1) g I / 4) I
        --> ⊢ g I + a * g (σ I) + -1 * g (τ I) + a * -1 * g (σ (τ I)) = 0
        · rw [z]; /-> ⊢ g I + a * g (σ I) + -1 * g I + a * -1 * g (σ I) = 0 -/ ring
        --> z : σ (τ I) = I;  y : a * b = -1
        · have := congrArg σ z; rw [h.ss] at this
          --> this : τ I = σ I
          rw [z, this]; /-> ⊢ g I + a * g (σ I) + b * g (σ I) + a * b * g I = 0 -/ rcases ha with rfl | rfl <;> rcases hb with rfl | rfl <;> linarith
      simp [this]
    --> z : ∑ i ∈ range n, w i * prj σ τ 1 1 (fun J => if R i = J then 1 else 0) I = 4
    rw [z]; unfold prj; /-> ⊢ … * ((g I + a * g (σ I) + b * g (τ I) + a * b * g (σ (τ I))) / 4) = 4 * ((f I + a * f (σ I) + b * f (τ I) + a * b * f (σ (τ I))) * (g I + a * g (σ I) + b * g (τ I) + a * b * g (σ (τ I))) / 16) -/ ring
  --> ⊢ ∑ I ∈ s, (∑ i ∈ range n, w i * prj σ τ 1 1 (fun J => if R i = J then 1 else 0) I) * (F I / 16) = …
  simp only [sum_mul]; rw [sum_comm]; refine sum_congr rfl fun i hi => ?_
  --> i : ℕ;  hi : i ∈ range n
  --> ⊢ ∑ x ∈ s, w i * prj σ τ 1 1 (fun J => if R i = J then 1 else 0) x * (F x / 16) = …
  obtain ⟨i, e⟩ := hR i (mem_range.1 hi)
  --> hi : i✝ ∈ range n;  i : R i✝ ∈ s;  e : L (R i✝) = l
  --> ⊢ ∑ x ∈ s, w i✝ * prj σ τ 1 1 (fun J => if R i✝ = J then 1 else 0) x * (F x / 16) = w i✝ / 4 * prj σ τ a b f (R i✝) * prj σ τ a b g (R i✝)
  simp only [mul_assoc, ← mul_sum]; rw [← h.adj]
  --> ⊢ w i✝ * ∑ I ∈ s, (if R i✝ = I then 1 else 0) * prj σ τ 1 1 (fun i => F i / 16) I = w i✝ / 4 * (prj σ τ a b f (R i✝) * prj σ τ a b g (R i✝))
  simp only [boole_mul, sum_ite_eq, i, if_true, prj, F, h.ls _ i, h.ls _ (h.mt _ i), h.lt _ i, e, h.ss, h.tt, h.ts]
  rcases ha with rfl | rfl <;> rcases hb with rfl | rfl <;> ring
theorem Sy.baz {S Z : X → X → ℝ} (hZ : ∀ I ∈ s, ∀ J ∈ s, L I ≠ L J → Z I J = 0) (hS : ∀ I ∈ s, ∀ J ∈ s, L I ≠ L J → S I J = 0)
    (Ss : ∀ I ∈ s, ∀ J ∈ s, S (σ I) J = S I (σ J)) (St : ∀ I ∈ s, ∀ J ∈ s, S (τ I) J = S I (τ J)) (x0 : X)
    (B : ∀ a ∈ PM, ∀ b ∈ PM, ∀ l < 7, ∃ n R w, (∀ i < n, R i ∈ s ∧ L (R i) = l) ∧ Cov s σ τ L a b l n R w ∧
      Good n (fun i j => 4*prj σ τ a b (S (R i)) (R j)) fun i j => w i*w j/256*prj σ τ a b (fun I => prj σ τ a b (Z I) (R j)) (R i))
    (y : X → ℝ) : ∃ c : X → ℝ, ∑ I ∈ s, ∑ J ∈ s, Z I J * ((y I*y J + y (σ I)*y (σ J) + y (τ I)*y (τ J) + y (σ (τ I))*y (σ (τ J)))/4) ≤
      2*∑ I ∈ s, c I*y I - ∑ I ∈ s, c I * ∑ J ∈ s, c J*S I J := by
  have : Nonempty X := ⟨x0⟩
  let K := PM ×ˢ PM ×ˢ range 7
  have B' (k) (hk : k ∈ K) := B k.1 (mem_product.1 hk).1 k.2.1 (mem_product.1 (mem_product.1 hk).2).1 k.2.2 (mem_range.1 (mem_product.1 (mem_product.1 hk).2).2)
  --> B' : ∀ k ∈ K, ∃ n R w, (∀ i < n, R i ∈ s ∧ L (R i) = k.2.2) ∧ Cov s σ τ L k.1 k.2.1 k.2.2 n R w ∧ Good n (fun i j => 4 * prj σ τ k.1 k.2.1 (S (R i)) (R j)) fun i j => w i * w j / 256 * prj σ τ k.1 k.2.1 (fun I => prj σ τ k.1 k.2.1 (Z I) (R j)) (R i)
  choose! n R w hR cv gd using B'
  --> n : ℝ × ℝ × ℕ → ℕ;  R : ℝ × ℝ × ℕ → ℕ → X;  w : ℝ × ℝ × ℕ → ℕ → ℝ
  --> hR : ∀ k ∈ K, ∀ i < n k, R k i ∈ s ∧ L (R k i) = k.2.2
  --> cv : ∀ k ∈ K, Cov s σ τ L k.1 k.2.1 k.2.2 (n k) (R k) (w k)
  --> gd : ∀ k ∈ K, Good (n k) (fun i j => 4 * prj σ τ k.1 k.2.1 (S (R k i)) (R k j)) fun i j => w k i * w k j / 256 * prj σ τ k.1 k.2.1 (fun I => prj σ τ k.1 k.2.1 (Z I) (R k j)) (R k i)
  choose! c hc using fun k hk => gd k hk fun i => prj σ τ k.1 k.2.1 y (R k i)
  --> c : ℝ × ℝ × ℕ → ℕ → ℝ
  --> hc : ∀ k ∈ K, (quad (n k) (fun i j => w k i * w k j / 256 * prj σ τ k.1 k.2.1 (fun I => prj σ τ k.1 k.2.1 (Z I) (R k j)) (R k i)) fun i => prj σ τ k.1 k.2.1 y (R k i)) ≤ 2 * ∑ i ∈ range (n k), c k i * prj σ τ k.1 k.2.1 y (R k i) - quad (n k) (fun i j => 4 * prj σ τ k.1 k.2.1 (S (R k i)) (R k j)) (c k)
  use fun I => ∑ k ∈ K, ∑ i ∈ range (n k), c k i * prj σ τ k.1 k.2.1 (fun J => if R k i = J then 1 else 0) I
  --> ⊢ … ≤ 2 * ∑ I ∈ s, (fun I => ∑ k ∈ K, ∑ i ∈ range (n k), c k i * prj σ τ k.1 k.2.1 (fun J => if R k i = J then 1 else 0) I) I * y I - ∑ I ∈ s, (fun I => ∑ k ∈ K, ∑ i ∈ range (n k), c k i * prj σ τ k.1 k.2.1 (fun J => if R k i = J then 1 else 0) I) I * ∑ J ∈ s, (fun I => ∑ k ∈ K, ∑ i ∈ range (n k), c k i * prj σ τ k.1 k.2.1 (fun J => if R k i = J then 1 else 0) I) J * S I J
  have e (f : X → ℝ) : ∑ I ∈ s, (∑ k ∈ K, ∑ i ∈ range (n k), c k i * prj σ τ k.1 k.2.1 (fun J => if R k i = J then 1 else 0) I) * f I = ∑ k ∈ K, ∑ i ∈ range (n k), c k i * prj σ τ k.1 k.2.1 f (R k i) := by
    simp only [sum_mul]; rw [sum_comm]; refine sum_congr rfl fun k hk => ?_
    --> k : ℝ × ℝ × ℕ;  hk : k ∈ K  ⊢ ∑ x ∈ s, ∑ i ∈ range (n k), c k i * prj σ τ k.1 k.2.1 … x * f x = …
    rw [sum_comm]; refine sum_congr rfl fun i hi => ?_
    --> i : ℕ;  hi : i ∈ range (n k)  ⊢ ∑ x ∈ s, … = c k i * prj σ τ k.1 k.2.1 f (R k i)
    simp only [mul_assoc, ← mul_sum]; rw [← h.adj]; /-> ⊢ c k i * ∑ I ∈ s, (if R k i = I then 1 else 0) * prj σ τ k.1 k.2.1 f I = c k i * prj σ τ k.1 k.2.1 f (R k i) -/ simp [(hR k hk i (mem_range.1 hi)).1]
  have ps {ι : Type} (t : Finset ι) (a b) (f : ι → X → ℝ) (I) : prj σ τ a b (fun I => ∑ i ∈ t, f i I) I = ∑ i ∈ t, prj σ τ a b (f i) I := by
    simp only [prj, sum_add_distrib, mul_sum]
  simp only [e]
  --> ⊢ … ≤ 2 * ∑ k ∈ K, ∑ i ∈ range (n k), c k i * prj σ τ k.1 k.2.1 y (R k i) - ∑ k ∈ K, ∑ i ∈ range (n k), c k i * prj σ τ k.1 k.2.1 (fun I => ∑ k ∈ K, ∑ i ∈ range (n k), c k i * prj σ τ k.1 k.2.1 (S I) (R k i)) (R k i)
  refine Eq.trans_le ?_ ((sum_le_sum hc).trans_eq ?_)
  --> ⊢ … = ∑ i ∈ K, quad (n i) (fun i_1 j => w i i_1 * w i j / 256 * prj σ τ i.1 i.2.1 (fun I => prj σ τ i.1 i.2.1 (Z I) (R i j)) (R i i_1)) fun i_1 => prj σ τ i.1 i.2.1 y (R i i_1)
  · trans ∑ k ∈ K, (∑ I ∈ s, (if L I = k.2.2 then ∑ J ∈ s, (if L J = k.2.2 then Z I J else 0) * prj σ τ k.1 k.2.1 y J else 0) * prj σ τ k.1 k.2.1 y I)/16
    --> ⊢ … = ∑ k ∈ K, (∑ I ∈ s, (if L I = k.2.2 then ∑ J ∈ s, (if L J = k.2.2 then Z I J else 0) * prj σ τ k.1 k.2.1 y J else 0) * prj σ τ k.1 k.2.1 y I) / 16
    · rw [← sum_div, sum_comm (s := K), sum_div]; refine sum_congr rfl fun I i => ?_
      --> I : X;  i : I ∈ s
      --> ⊢ … = (∑ x ∈ K, (if L I = x.2.2 then ∑ J ∈ s, (if L J = x.2.2 then Z I J else 0) * prj σ τ x.1 x.2.1 y J else 0) * prj σ τ x.1 x.2.1 y I) / 16
      simp only [K, sum_product, ite_mul, zero_mul, sum_ite_eq, mem_range, h.l7 I i, if_true, pm_sum, sum_mul, ← sum_add_distrib, sum_div]
      --> ⊢ … = ∑ i ∈ s, (((if L i = L I then Z I i * prj σ τ 1 1 y i * prj σ τ 1 1 y I else 0) + if L i = L I then Z I i * prj σ τ 1 (-1) y i * prj σ τ 1 (-1) y I else 0) + ((if L i = L I then Z I i * prj σ τ (-1) 1 y i * prj σ τ (-1) 1 y I else 0) + if L i = L I then Z I i * prj σ τ (-1) (-1) y i * prj σ τ (-1) (-1) y I else 0)) / 16
      refine sum_congr rfl fun J j => ?_
      --> J : X;  j : J ∈ s
      --> ⊢ … = (((if L J = L I then Z I J * prj σ τ 1 1 y J * prj σ τ 1 1 y I else 0) + if L J = L I then Z I J * prj σ τ 1 (-1) y J * prj σ τ 1 (-1) y I else 0) + ((if L J = L I then Z I J * prj σ τ (-1) 1 y J * prj σ τ (-1) 1 y I else 0) + if L J = L I then Z I J * prj σ τ (-1) (-1) y J * prj σ τ (-1) (-1) y I else 0)) / 16
      split_ifs with e
      --> e : L J = L I  ⊢ … = (… + … + (… + …)) / 16
      · unfold prj; ring
      --> e : ¬L J = L I  ⊢ … = (0 + 0 + (0 + 0)) / 16
      · simp [hZ I i J j (Ne.symm e)]
    --> ⊢ ∑ k ∈ K, (∑ I ∈ s, (if L I = k.2.2 then ∑ J ∈ s, (if L J = k.2.2 then Z I J else 0) * prj σ τ k.1 k.2.1 y J else 0) * prj σ τ k.1 k.2.1 y I) / 16 = …
    refine sum_congr rfl fun k hk => ?_
    --> k : ℝ × ℝ × ℕ;  hk : k ∈ K
    --> ⊢ … = quad (n k) (fun i j => w k i * w k j / 256 * prj σ τ k.1 k.2.1 (fun I => prj σ τ k.1 k.2.1 (Z I) (R k j)) (R k i)) fun i => prj σ τ k.1 k.2.1 y (R k i)
    simp only [h.red (mem_product.1 hk).1 (mem_product.1 (mem_product.1 hk).2).1 (cv k hk) (hR k hk), ps, quad, sum_div, mul_sum, sum_mul]
    --> ⊢ ∑ x ∈ range (n k), ∑ i ∈ range (n k), w k x / 4 * prj σ τ k.1 k.2.1 (fun I => w k i / 4 * prj σ τ k.1 k.2.1 (Z I) (R k i) * prj σ τ k.1 k.2.1 y (R k i)) (R k x) * prj σ τ k.1 k.2.1 y (R k x) / 16 = ∑ x ∈ range (n k), ∑ x_1 ∈ range (n k), prj σ τ k.1 k.2.1 y (R k x) * (w k x * w k x_1 / 256 * prj σ τ k.1 k.2.1 (fun I => prj σ τ k.1 k.2.1 (Z I) (R k x_1)) (R k x)) * prj σ τ k.1 k.2.1 y (R k x_1)
    congr! 2; unfold prj; /-> x✝¹ : ℕ;  a✝¹ : x✝¹ ∈ range (n k);  x✝ : ℕ;  a✝ : x✝ ∈ range (n k)  ⊢ (long) -/ ring
  --> ⊢ ∑ i ∈ K, (2 * ∑ i_1 ∈ range (n i), c i i_1 * prj σ τ i.1 i.2.1 y (R i i_1) - quad (n i) (fun i_1 j => 4 * prj σ τ i.1 i.2.1 (S (R i i_1)) (R i j)) (c i)) = …
  rw [sum_sub_distrib, ← mul_sum]; congr 1
  --> ⊢ ∑ x ∈ K, quad (n x) (fun i j => 4 * prj σ τ x.1 x.2.1 (S (R x i)) (R x j)) (c x) = …
  refine sum_congr rfl fun k hk => sum_congr rfl fun i hi => ?_
  --> k : ℝ × ℝ × ℕ;  hk : k ∈ K;  i : ℕ;  hi : i ∈ range (n k)
  --> ⊢ ∑ j ∈ range (n k), c k i * (fun i j => 4 * prj σ τ k.1 k.2.1 (S (R k i)) (R k j)) i j * c k j = …
  obtain ⟨mi, li⟩ := hR k hk i (mem_range.1 hi)
  --> mi : R k i ∈ s;  li : L (R k i) = k.2.2
  have o (k') (hk' : k' ∈ K) (j) (hj : j ∈ range (n k')) : prj σ τ k.1 k.2.1 (fun I => c k' j*prj σ τ k'.1 k'.2.1 (S I) (R k' j)) (R k i) = if k' = k then c k' j*(4*prj σ τ k.1 k.2.1 (S (R k i)) (R k' j)) else 0 := by
    obtain ⟨mj, lj⟩ := hR k' hk' j (mem_range.1 hj)
    --> mj : R k' j ∈ s;  lj : L (R k' j) = k'.2.2
    generalize R k i = I at *; generalize R k' j = J at *; generalize c k' j = z
    --> I : X;  mi : I ∈ s;  li : L I = k.2.2;  J : X;  mj : J ∈ s;  lj : L J = k'.2.2;  z : ℝ
    --> ⊢ prj σ τ k.1 k.2.1 (fun I => z * prj σ τ k'.1 k'.2.1 (S I) J) I = if k' = k then z * (4 * prj σ τ k.1 k.2.1 (S I) J) else 0
    have ti := h.mt _ mi; have tj := h.mt _ mj; have sj := h.ms _ mj; have uj := h.ms _ tj
    --> ti : τ I ∈ s;  tj : τ J ∈ s;  sj : σ J ∈ s;  uj : σ (τ J) ∈ s
    simp (disch := assumption) only [prj, Ss, St, h.ss, h.tt, h.ts]
    obtain ⟨a, b, l⟩ := k; obtain ⟨a', b', l'⟩ := k'
    --> a b : ℝ;  l : ℕ;  hk : (a, b, l) ∈ K;  hi : i ∈ range (n (a, b, l));  li : L I = (a, b, l).2.2
    --> a' b' : ℝ;  l' : ℕ;  hk' : (a', b', l') ∈ K;  hj : j ∈ range (n (a', b', l'))
    --> lj : L J = (a', b', l').2.2  ⊢ (long)
    dsimp only at li lj ⊢
    --> li : L I = l;  lj : L J = l'  ⊢ (long)
    by_cases e : l' = l
    --> e : l' = l  ⊢ (long)
    · simp only [K, mem_product, pm_mem] at hk hk'
      --> hk : (a = 1 ∨ a = -1) ∧ (b = 1 ∨ b = -1) ∧ l ∈ range 7
      --> hk' : (a' = 1 ∨ a' = -1) ∧ (b' = 1 ∨ b' = -1) ∧ l' ∈ range 7  ⊢ (long)
      clear hi hj
      obtain ⟨rfl | rfl, rfl | rfl, -⟩ := hk <;> obtain ⟨rfl | rfl, rfl | rfl, -⟩ := hk' <;> norm_num [e] <;> ring
    --> e : ¬l' = l  ⊢ (long)
    · have n : L I ≠ L J := by omega
      simp [hS I mi _ mj n, hS I mi _ sj (by rwa [h.ls _ mj]), hS I mi _ tj (by rwa [h.lt _ mj]), hS I mi _ uj (by rwa [h.ls _ tj, h.lt _ mj])]
  simp only [ps]; rw [sum_congr rfl fun k' hk' => sum_congr rfl (o k' hk')]
  --> ⊢ ∑ x ∈ range (n k), c k i * (4 * prj σ τ k.1 k.2.1 (S (R k i)) (R k x)) * c k x = c k i * ∑ k' ∈ K, ∑ x ∈ range (n k'), if k' = k then c k' x * (4 * prj σ τ k.1 k.2.1 (S (R k i)) (R k' x)) else 0
  simp only [sum_ite_irrel, sum_const_zero, sum_ite_eq', hk, if_true, mul_sum]; congr! 1; /-> a✝ : x✝ ∈ range (n k)  ⊢ c k i * (4 * prj σ τ k.1 k.2.1 (S (R k i)) (R k x✝)) * c k x✝ = c k i * (c k x✝ * (4 * prj σ τ k.1 k.2.1 (S (R k i)) (R k x✝))) -/ ring
end W
end
end

-- Module Two
def Two.Facts : Prop :=
  (∀ «b» : ℕ, «b» < (16 : ℕ) → (∀ «i» : ℕ, «i» < (Numerics.«bn» «b») → (((Numerics.«bp» «b» «i») < (Numerics.«lM»)) ∧ (((Numerics.«bq» «b» «i») < (Numerics.«lM»)) ∧ (((Numerics.«lok» (Numerics.«bp» «b» «i»)) + (Numerics.«lok» (Numerics.«bq» «b» «i»))) = ((16 : ℕ) + ((«b» / … (the rest restates the numerics in Lean)
section
noncomputable section
namespace W
set_option maxHeartbeats 400000
open QM Numerics Finset
local notation "cj" => starRingEnd ℂ
lemma Nf_s (c i j) : Nf c i j = Nf c j i := by unfold Nf; /-> ⊢ Nl c (max i j) (min i j) = Nl c (max j i) (min j i) -/ rw [max_comm, min_comm]
lemma N3_eq {b i} (hi : i < bn b) (j) : N3 b i j = ∑ k ∈ range (bn b), ∑ l ∈ range (bn b), Nr b i k*Nr (b+16) k l*Nr b j l := by
  rw [sum_comm, N3, rD, rC, rA.eq_1 b j]; simp only [Nat.cast_sum, Nat.cast_mul, mul_sum, ← sum_add_distrib, ← sum_sub_distrib]
  --> ⊢ ∑ x ∈ range (bn b), (↑(Np b i x % 4194304) * ↑(Nf b j x) + 4194304 * (↑(Np b i x / 4194304 % 4194304) * ↑(Nf b j x)) + 17592186044416 * (↑(Np b i x / 17592186044416) * ↑(Nf b j x)) - 67108864 * (↑(Np b i x) + rB b x * Nr b j x + rA b i * Nr b j x)) = ∑ y ∈ range (bn b), ∑ x ∈ range (bn b), Nr b i x * Nr (b + 16) x y * Nr b j y
  refine sum_congr rfl fun l hl => ?_
  --> l : ℕ;  hl : l ∈ range (bn b)
  --> ⊢ ↑(Np b i l % 4194304) * ↑(Nf b j l) + 4194304 * (↑(Np b i l / 4194304 % 4194304) * ↑(Nf b j l)) + 17592186044416 * (↑(Np b i l / 17592186044416) * ↑(Nf b j l)) - 67108864 * (↑(Np b i l) + rB b l * Nr b j l + rA b i * Nr b j l) = ∑ x ∈ range (bn b), Nr b i x * Nr (b + 16) x l * Nr b j l
  have e (n : ℕ) : ((n%4194304 : ℕ) : ℝ) + 4194304*(n/4194304%4194304 : ℕ) + 17592186044416*(n/17592186044416 : ℕ) = n := by norm_cast; /-> ⊢ n % 4194304 + 4194304 * (n / 4194304 % 4194304) + 17592186044416 * (n / 17592186044416) = n -/ omega
  have : ∑ k ∈ range (bn b), Nr b i k*Nr (b+16) k l = Np b i l - 67108864*(rB b l + rA b i) := by
    rw [Np, if_pos ⟨hi, mem_range.1 hl⟩, rB, rA]; simp only [Nat.cast_sum, Nat.cast_mul, mul_sum, ← sum_add_distrib, ← sum_sub_distrib]
    --> ⊢ … = ∑ x ∈ range (bn b), (↑(Nf b i x) * ↑(Nf (b + 16) l x) - 67108864 * (↑(Nf (b + 16) l x) + Nr b i x))
    refine sum_congr rfl fun k _ => ?_; rw [Nf_s _ l]; unfold Nr; /-> k : ℕ;  x✝ : k ∈ range (bn b)  ⊢ (↑(Nf b i k) - 67108864) * (↑(Nf (b + 16) k l) - 67108864) = ↑(Nf b i k) * ↑(Nf (b + 16) k l) - 67108864 * (↑(Nf (b + 16) k l) + (↑(Nf b i k) - 67108864)) -/ ring
  rw [← sum_mul, this, Nr]; /-> ⊢ … - 67108864 * (↑(Np b i l) + rB b l * (↑(Nf b j l) - 67108864) + rA b i * (↑(Nf b j l) - 67108864)) = (↑(Np b i l) - 67108864 * (rB b l + rA b i)) * (↑(Nf b j l) - 67108864) -/ linear_combination (Nf b j l : ℝ)*e (Np b i l)
lemma good_b (h : Two.Facts) {b} (hb : b < 16) : Good (bn b) (Sb b) (Zb b) := by
  have k (c) (hc : c < 3) := h.2.2.1 c hc (b/4) (by omega) (b%4) (by omega)
  --> k : ∀ c < 3, psd (bn (b / 4 * 4 + b % 4)) fun i j => ty c (b / 4 * 4 + b % 4) i j
  rw [Nat.div_add_mod'] at k
  --> k : ∀ c < 3, psd (bn b) fun i j => ty c b i j
  refine good_of (e := 1/1000000000) (A := fun i j => sS b*Nr b i j) (B := fun i j => sZ b*Nr (b+16) i j) (by norm_num)
    (fun i j => by simp only [Nr, Nf_s _ i]) (fun i j => by simp only [Nr, Nf_s _ i]) (by simpa [ty] using k 0) (by simpa [ty] using k 1) (fun _ _ => rfl)
    (psd_congr (k 2 (by simp)) fun i hi j _ => ?_)
  --> i : ℕ;  hi : i < bn b;  j : ℕ;  x✝ : j < bn b
  --> ⊢ ty 2 b i j = if j < i then 2 * (sS b * Nr b i j - ∑ k ∈ range (bn b), ∑ l ∈ range (bn b), sS b * Nr b i k * (sZ b * Nr (b + 16) k l) * (sS b * Nr b j l) - if i = j then 1 / 1000000000 else 0) else if i = j then sS b * Nr b i j - ∑ k ∈ range (bn b), ∑ l ∈ range (bn b), sS b * Nr b i k * (sZ b * Nr (b + 16) k l) * (sS b * Nr b j l) - if i = j then 1 / 1000000000 else 0 else 0
  have : ∑ k ∈ range (bn b), ∑ l ∈ range (bn b), sS b*Nr b i k*(sZ b*Nr (b+16) k l)*(sS b*Nr b j l) = sS b*sS b*sZ b*N3 b i j := by
    simp only [N3_eq hi, mul_sum]; /-> ⊢ … = ∑ x ∈ range (bn b), ∑ i_1 ∈ range (bn b), sS b * sS b * sZ b * (Nr b i x * Nr (b + 16) x i_1 * Nr b j i_1) -/ exact sum_congr rfl fun _ _ => sum_congr rfl fun _ _ => by ring
  rw [this]; /-> ⊢ ty 2 b i j = if j < i then 2 * (sS b * Nr b i j - sS b * sS b * sZ b * N3 b i j - if i = j then 1 / 1000000000 else 0) else if i = j then sS b * Nr b i j - sS b * sS b * sZ b * N3 b i j - if i = j then 1 / 1000000000 else 0 else 0 -/ simp [ty, Tb]
def tb (I : P2) : P2 := (lb I.1, lb I.2)
def PS := range lM ×ˢ range lM
lemma PSm {I : P2} : I ∈ PS ↔ I.1 < lM ∧ I.2 < lM := by simp [PS]
def Phi (I : P2) (y : Config 2) : ℝ := cs (lchi I.1 (y 0) * lchi I.2 (y 1))
def pp (p q : ℕ) (y : Config 2) := lorb p (y 0) * lorb q (y 1)
@[fun_prop] lemma pp_t (p q) : Trial (pp p q) := by have := lorb_t p; have := lorb_t q; unfold pp; /-> this✝ : Trial (lorb p);  this : Trial (lorb q)  ⊢ Trial fun y => lorb p (y 0) * lorb q (y 1) -/ fun_prop
variable (e : Eril.Facts)
include e
lemma sy : Sy PS Prod.swap tb fun I => Lof I.1 I.2 := by
  refine ⟨by simp, by simp [tb, lbb e], by simp [tb], by simp +contextual [PSm], ?_, ?_, ?_, ?_⟩ <;> intro I i <;>
    have a := lbf e (PSm.1 i).1 <;> have b := lbf e (PSm.1 i).2 <;> simp only [PSm, tb, Lof, am, Prod.swap] at * <;> omega
lemma Phi_eq {I} (i : I ∈ PS) : Phi I = fun y => (pp I.1 I.2 y + pp I.1 (lb I.2) y + pp (lb I.1) I.2 y - pp (lb I.1) (lb I.2) y)/2 := by
  ext y; simp [Phi, pp, lorb_cs, lchi_b e (PSm.1 i).1, lchi_b e (PSm.1 i).2, cs]; /-> y : Config 2  ⊢ (long) -/ ring
lemma Phi_t {I} (i : I ∈ PS) : Trial (Phi I) := by rw [Phi_eq e i]; /-> ⊢ Trial fun y => (pp I.1 I.2 y + pp I.1 (lb I.2) y + pp (lb I.1) I.2 y - pp (lb I.1) (lb I.2) y) / 2 -/ fun_prop
lemma Phi_g {I J} (i : I ∈ PS) (j : J ∈ PS) : ∫ y : Config 2, GS lnt lw Numerics.lt ‖y 0 - y 1‖ * (Phi I y*Phi J y) = lS I.1 I.2 J.1 J.2 := by
  rw [PSm] at i j
  --> i : I.1 < lM ∧ I.2 < lM;  j : J.1 < lM ∧ J.2 < lM
  rw [← (volume_preserving_finTwoArrow Space).symm.integral_comp']
  --> ⊢ ∫ (x : Space × Space), GS lnt lw lt ‖MeasurableEquiv.finTwoArrow.symm x 0 - MeasurableEquiv.finTwoArrow.symm x 1‖ * (Phi I (MeasurableEquiv.finTwoArrow.symm x) * Phi J (MeasurableEquiv.finTwoArrow.symm x)) = lS I.1 I.2 J.1 J.2
  refine cs_int ((bd_GS lt_pos).int (lden_int _ _) (lden_int _ _)) ((bd_GS lt_pos).int (lden_int _ _) (lden_int _ _))
    (leri e i.1 i.2 j.1 j.2) (leri e (lbf e i.1).1 (lbf e i.2).1 j.1 j.2) fun z => ?_
  --> z : Space × Space
  --> ⊢ GS lnt lw lt ‖MeasurableEquiv.finTwoArrow.symm z 0 - MeasurableEquiv.finTwoArrow.symm z 1‖ * (Phi I (MeasurableEquiv.finTwoArrow.symm z) * Phi J (MeasurableEquiv.finTwoArrow.symm z)) = (↑(GS lnt lw lt ‖z.1 - z.2‖) * (cj (lchi I.1 z.1) * lchi J.1 z.1 * (cj (lchi I.2 z.2) * lchi J.2 z.2))).re + (↑(GS lnt lw lt ‖z.1 - z.2‖) * (cj (lchi (lb I.1) z.1) * lchi J.1 z.1 * (cj (lchi (lb I.2) z.2) * lchi J.2 z.2))).im
  simp [Phi, lchi_b e i.1, lchi_b e i.2, cs]; ring
lemma two_fin (h : Two.Facts) (y : P2 → ℝ) : ∃ c : P2 → ℝ, ∑ I ∈ PS, ∑ J ∈ PS, 2*Zf I.1 I.2 J.1 J.2 * ((y I*y J + y I.swap*y J.swap + y (tb I)*y (tb J) + y (tb I).swap*y (tb J).swap)/4) ≤
      2*∑ I ∈ PS, c I*y I - ∑ I ∈ PS, c I * ∑ J ∈ PS, c J*lS I.1 I.2 J.1 J.2 := by
  have z1 (p q r s) (n : lok p+lok q ≠ lok r+lok s) : Zf p q r s = 0 := by rw [Zf, if_neg n]; try simp
  have z2 (p q r s) (n : lok p+lok q ≠ lok r+lok s) : lS p q r s = 0 := by rw [lS, if_neg n]; try simp
  refine (sy e).baz (S := fun I J => lS I.1 I.2 J.1 J.2) (Z := fun I J => 2*Zf I.1 I.2 J.1 J.2) (fun I _ J _ n => by rw [z1, mul_zero]; unfold Lof at n; /-> I : ℕ × ℕ;  x✝¹ : I ∈ PS;  J : ℕ × ℕ;  x✝ : J ∈ PS;  n : lok I.1 + lok I.2 - 16 + (16 - (lok I.1 + lok I.2)) ≠ lok J.1 + lok J.2 - 16 + (16 - (lok J.1 + lok J.2))  ⊢ lok I.1 + lok I.2 ≠ lok J.1 + lok J.2 -/ omega)
    (fun I _ J _ n => by rw [z2]; unfold Lof at n; omega) (fun I i J j => ?_) (fun I i J j => ?_) 0 (fun a ha b hb l hl => ?_) y
  --> I : ℕ × ℕ;  i : I ∈ PS;  J : ℕ × ℕ;  j : J ∈ PS
  --> ⊢ lS I.swap.1 I.swap.2 J.1 J.2 = lS I.1 I.2 J.swap.1 J.swap.2
  · rw [PSm] at i j; apply Complex.ofReal_injective; dsimp
    --> i : I.1 < lM ∧ I.2 < lM;  j : J.1 < lM ∧ J.2 < lM  ⊢ ↑(lS I.2 I.1 J.1 J.2) = ↑(lS I.1 I.2 J.2 J.1)
    rw [← leri e i.2 i.1 j.1 j.2, ← leri e i.1 i.2 j.2 j.1, II_comm]
  --> I : ℕ × ℕ;  i : I ∈ PS;  J : ℕ × ℕ;  j : J ∈ PS
  --> ⊢ lS (tb I).1 (tb I).2 J.1 J.2 = lS I.1 I.2 (tb J).1 (tb J).2
  · rw [PSm] at i j; apply Complex.ofReal_injective; dsimp [tb]
    --> i : I.1 < lM ∧ I.2 < lM;  j : J.1 < lM ∧ J.2 < lM
    --> ⊢ ↑(lS (lb I.1) (lb I.2) J.1 J.2) = ↑(lS I.1 I.2 (lb J.1) (lb J.2))
    rw [← Complex.conj_ofReal, ← leri e (lbf e i.1).1 (lbf e i.2).1 j.1 j.2, ← leri e i.1 i.2 (lbf e j.1).1 (lbf e j.2).1, II_cj]
    --> ⊢ (II (GS lnt lw lt) (fun x => cj (cj (lchi (lb I.1) x) * lchi J.1 x)) fun x => cj (cj (lchi (lb I.2) x) * lchi J.2 x)) = II (GS lnt lw lt) (fun x => cj (lchi I.1 x) * lchi (lb J.1) x) fun x => cj (lchi I.2 x) * lchi (lb J.2) x
    simp [lchi_b e, i, j]
  --> a : ℝ;  ha : a ∈ PM;  b : ℝ;  hb : b ∈ PM;  l : ℕ;  hl : l < 7
  --> ⊢ ∃ n R w, (∀ i < n, R i ∈ PS ∧ Lof (R i).1 (R i).2 = l) ∧ Cov PS Prod.swap tb (fun I => Lof I.1 I.2) a b l n R w ∧ Good n (fun i j => 4 * prj Prod.swap tb a b (fun J => lS (R i).1 (R i).2 J.1 J.2) (R j)) fun i j => w i * w j / 256 * prj Prod.swap tb a b (fun I => prj Prod.swap tb a b (fun J => 2 * Zf I.1 I.2 J.1 J.2) (R j)) (R i)
  rw [pm_mem] at ha hb
  --> ha : a = 1 ∨ a = -1;  hb : b = 1 ∨ b = -1
  obtain ⟨k, hk, rfl, rfl, kb⟩ : ∃ k < 16, k/2-1 = l ∧ bx k = a ∧ (k < 4 → b = br k) := by
    use (if l = 0 then (if b = 1 then 0 else 2) else 2*l+2) + if a = 1 then 0 else 1
    clear * - ha hb hl; unfold bx br; grind
  --> ⊢ ∃ n R w, (∀ i < n, R i ∈ PS ∧ Lof (R i).1 (R i).2 = k / 2 - 1) ∧ Cov PS Prod.swap tb (fun I => Lof I.1 I.2) (bx k) b (k / 2 - 1) n R w ∧ Good n (fun i j => 4 * prj Prod.swap tb (bx k) b … (R j)) fun i j => w i * w j / 256 * prj Prod.swap tb (bx k) b (fun I => prj Prod.swap tb (bx k) b (fun J => 2 * Zf I.1 I.2 J.1 J.2) (R j)) (R i)
  have R (i) (hi : i < bn k) : bp k i < lM ∧ bq k i < lM ∧ lok (bp k i) + lok (bq k i) = 16+(k/2-1) := by have := h.1 k hk i hi; /-> this : bp k i < lM ∧ bq k i < lM ∧ lok (bp k i) + lok (bq k i) = 16 + (k / 2 - 1) -/ tauto
  have B (i) (hi : i < bn k) : lok (lb (bp k i)) + lok (lb (bq k i)) + (k/2-1) = 16 := by
    have r := R i hi; have := (lbf e r.1).2.2.1; have := (lbf e r.2.1).2.2.1; /-> r : bp k i < lM ∧ bq k i < lM ∧ lok (bp k i) + lok (bq k i) = 16 + (k / 2 - 1);  this✝ : lok (lb (bp k i)) + lok (bp k i) = 16;  this : lok (lb (bq k i)) + lok (bq k i) = 16 -/ omega
  refine ⟨bn k, fun i => (bp k i, bq k i), fun i => bw k i, fun i hi => ?_, ?_, (good_b h hk).cg (fun i hi j hj => ?_) fun i hi j hj => ?_⟩
  --> i : ℕ;  hi : i < bn k
  --> ⊢ (fun i => (bp k i, bq k i)) i ∈ PS ∧ Lof ((fun i => (bp k i, bq k i)) i).1 ((fun i => (bp k i, bq k i)) i).2 = k / 2 - 1
  · have := R i hi; simp only [PSm, Lof]; /-> this : bp k i < lM ∧ bq k i < lM ∧ lok (bp k i) + lok (bq k i) = 16 + (k / 2 - 1)  ⊢ (bp k i < lM ∧ bq k i < lM) ∧ lok (bp k i) + lok (bq k i) - 16 + (16 - (lok (bp k i) + lok (bq k i))) = k / 2 - 1 -/ omega
  --> ⊢ Cov PS Prod.swap tb (fun I => Lof I.1 I.2) (bx k) b (k / 2 - 1) (bn k) (fun i => (bp k i, bq k i)) fun i => ↑(bw k i)
  · rintro ⟨p, q⟩ i l
    --> p q : ℕ;  i : (p, q) ∈ PS;  l : (fun I => Lof I.1 I.2) (p, q) = k / 2 - 1
    --> ⊢ ((p, q).swap = (p, q) ∧ bx k = -1 ∨ tb (p, q) = (p, q) ∧ b = -1 ∨ Prod.swap (tb (p, q)) = (p, q) ∧ bx k * b = -1) ∨ ∑ i ∈ range (bn k), (fun i => ↑(bw k i)) i * prj Prod.swap tb 1 1 (fun J => if (fun i => (bp k i, bq k i)) i = J then 1 else 0) (p, q) = 4
    have := h.2.1 k hk p (PSm.1 i).1 q (PSm.1 i).2
    --> this : Lof p q ≠ k / 2 - 1 ∨ (p = q ∧ k % 2 = 1 ∨ lb p = p ∧ lb q = q ∧ k / 2 = 1 ∨ lb q = p ∧ lb p = q ∧ (k = 1 ∨ k = 2)) ∨ ∑ i ∈ range (bn k), bw k i * (hit k i p q + hit k i q p + hit k i (lb p) (lb q) + hit k i (lb q) (lb p)) = 4
    simp only [show Lof p q = _ from l, ne_eq, not_true, false_or] at this
    --> this : (p = q ∧ k % 2 = 1 ∨ lb p = p ∧ lb q = q ∧ k / 2 = 1 ∨ lb q = p ∧ lb p = q ∧ (k = 1 ∨ k = 2)) ∨ ∑ i ∈ range (bn k), bw k i * (hit k i p q + hit k i q p + hit k i (lb p) (lb q) + hit k i (lb q) (lb p)) = 4
    refine this.imp (fun x => ?_) fun x => ?_
    --> x : p = q ∧ k % 2 = 1 ∨ lb p = p ∧ lb q = q ∧ k / 2 = 1 ∨ lb q = p ∧ lb p = q ∧ (k = 1 ∨ k = 2)
    --> ⊢ (p, q).swap = (p, q) ∧ bx k = -1 ∨ …
    · clear * - x kb; (try simp only [or_assoc, and_assoc] at x)
      rcases x with ⟨x, y⟩ | ⟨x, y, z⟩ | ⟨x, y, z⟩
      --> x : p = q;  y : k % 2 = 1
      · simp [x, bx, y]
      --> x : lb p = p;  y : lb q = q;  z : k / 2 = 1
      · simp [tb, x, y, kb (by omega), br, z]
      --> x : lb q = p;  y : lb p = q;  z : k = 1 ∨ k = 2
      · rcases z with rfl | rfl <;> simp [tb, x, y, kb (by omega), br, bx]
    --> x : ∑ i ∈ range (bn k), bw k i * (hit k i p q + hit k i q p + hit k i (lb p) (lb q) + hit k i (lb q) (lb p)) = 4
    --> ⊢ ∑ i ∈ range (bn k), (fun i => ↑(bw k i)) i * prj Prod.swap tb 1 1 (fun J => if (fun i => (bp k i, bq k i)) i = J then 1 else 0) (p, q) = 4
    · simpa [prj, hit, tb] using congrArg (Nat.cast (R := ℝ)) x
  --> i : ℕ;  hi : i < bn k;  j : ℕ;  hj : j < bn k
  --> ⊢ 4 * prj Prod.swap tb (bx k) b (fun J => lS ((fun i => (bp k i, bq k i)) i).1 ((fun i => (bp k i, bq k i)) i).2 J.1 J.2) ((fun i => (bp k i, bq k i)) j) = Sb k i j
  all_goals
    have := (R i hi).2.2; have := (R j hj).2.2; have := B i hi; have := B j hj
    have sx (p q r s) : Sx k p q r s = lS p q r s + bx k*lS p q s r := by unfold Sx bx; split_ifs <;> ring
    simp only [prj, Sb, Zb, sx, Zx, tb, Prod.swap]
    clear R B sx; generalize bx k = a at *
    by_cases l : k < 4
    · simp only [← kb l, l, if_true]; rcases ha with rfl | rfl <;> rcases hb with rfl | rfl <;> ring
    · simp (disch := omega) only [z1, z2, l, if_false]; rcases ha with rfl | rfl <;> rcases hb with rfl | rfl <;> ring
def RR2 (ψ : Config 17 → ℝ) (i j : Fin 17) (p q r s : ℕ) := rdm₂ ψ i j (pp p q) (pp r s)
def ZG (G : ℕ → ℕ → ℕ → ℕ → ℝ) := S4 fun p q r s => Zf p q r s * (cG lb G p q r s + cG lb G q p s r)
theorem two_pair (h : Two.Facts) {w} (hw : Bd w) (hq : ∀ r > 0, 0 ≤ w r ∧ 1 ≤ GS lnt lw Numerics.lt r * w r) {ψ : Config 17 → ℝ} (hψ : Test ψ) {i j} (n : i ≠ j) :
    ZG (RR2 ψ i j) ≤ ∫ x, w ‖x i - x j‖ * ψ x^2 := by
  have sw : Slow fun y : Config 2 => w ‖y 0 - y 1‖ := hw.sl (by fun_prop)
  have sq : Slow fun y : Config 2 => GS lnt lw Numerics.lt ‖y 0 - y 1‖ := (bd_GS lt_pos).sl (by fun_prop)
  have k (u : Config 2 → ℝ) (hu : Test u) : ZG (fun p q r s => (∫ y, pp p q y*u y) * ∫ y, pp r s y*u y) ≤ ∫ y, w ‖y 0 - y 1‖ * u y^2 := by
    obtain ⟨c, hc⟩ := two_fin e h fun I => ∫ y, Phi I y*u y
    --> c : P2 → ℝ
    refine Eq.trans_le ?_ (hc.trans ?_)
    --> ⊢ … = ∑ I ∈ PS, ∑ J ∈ PS, 2 * Zf I.1 I.2 J.1 J.2 * ((((((∫ (y : Config 2), Phi I y * u y) * ∫ (y : Config 2), Phi J y * u y) + (∫ (y : Config 2), Phi I.swap y * u y) * ∫ (y : Config 2), Phi J.swap y * u y) + (∫ (y : Config 2), Phi (tb I) y * u y) * ∫ (y : Config 2), Phi (tb J) y * u y) + (∫ (y : Config 2), Phi (Prod.swap (tb I)) y * u y) * ∫ (y : Config 2), Phi (Prod.swap (tb J)) y * u y) / 4)
    · have o {I} (i : I ∈ PS) : ∫ y, Phi I y*u y = ((∫ y, pp I.1 I.2 y*u y) + (∫ y, pp I.1 (lb I.2) y*u y) + (∫ y, pp (lb I.1) I.2 y*u y) - ∫ y, pp (lb I.1) (lb I.2) y*u y)/2 := by
        simp only [Phi_eq e i, div_mul_eq_mul_div, add_mul, sub_mul, integral_div]
        --> ⊢ (∫ (a : Config 2), pp I.1 I.2 a * u a + pp I.1 (lb I.2) a * u a + pp (lb I.1) I.2 a * u a - pp (lb I.1) (lb I.2) a * u a) / 2 = …
        simp (disch := fun_prop) only [integral_add, integral_sub]
      rw [ZG, S4, S2, ← sum_product']; refine sum_congr rfl fun I i => ?_
      --> n : i✝ ≠ j;  I : ℕ × ℕ;  i : I ∈ PS
      --> ⊢ (S2 fun r s => Zf I.1 I.2 r s * (cG lb (fun p q r s => …) I.1 I.2 r s + cG lb (fun p q r s => (∫ (y : Config 2), pp p q y * u y) * ∫ (y : Config 2), pp r s y * u y) I.2 I.1 s r)) = …
      rw [S2, ← sum_product']; refine sum_congr rfl fun J j => ?_
      --> n : i✝ ≠ j✝;  J : ℕ × ℕ;  j : J ∈ PS
      --> ⊢ Zf I.1 I.2 J.1 J.2 * (cG lb … I.1 I.2 J.1 J.2 + cG lb … I.2 I.1 J.2 J.1) = …
      have s := sy e
      --> s : Sy PS Prod.swap tb fun I => Lof I.1 I.2
      rw [o i, o j, o (s.ms _ i), o (s.ms _ j), o (s.mt _ i), o (s.mt _ j), o (s.ms _ (s.mt _ i)), o (s.ms _ (s.mt _ j))]
      simp only [tb, Prod.swap, lbb e, cG]; ring
    --> ⊢ (2 * ∑ I ∈ PS, c I * ∫ (y : Config 2), Phi I y * u y) - ∑ I ∈ PS, c I * ∑ J ∈ PS, c J * lS I.1 I.2 J.1 J.2 ≤ …
    obtain ⟨F, hF⟩ : ∃ F : Config 2 → ℝ, F = fun y => ∑ I ∈ PS, c I*Phi I y := ⟨_, rfl⟩
    have tF : Trial F := hF ▸ .sum _ fun I i => (Phi_t e i).const_mul _
    have l (g : Config 2 → ℝ) (hg : Rapid g) : ∫ y, F y*g y = ∑ I ∈ PS, c I*∫ y, Phi I y*g y := by
      simp only [hF, sum_mul, mul_assoc, ← integral_const_mul]
      --> ⊢ ∫ (y : Config 2), ∑ x ∈ PS, c x * (Phi x y * g y) = ∑ x ∈ PS, ∫ (a : Config 2), c x * (Phi x a * g a)
      exact integral_finsetSum _ fun I i => by have := Phi_t e i; /-> n : i✝ ≠ j;  I : ℕ × ℕ;  i : I ∈ PS;  this : Trial (Phi I)  ⊢ Integrable (fun y => c I * (Phi I y * g y)) volume -/ fun_prop
    have : ∫ y, F y*(GS lnt lw Numerics.lt ‖y 0 - y 1‖*F y) = ∑ I ∈ PS, c I * ∑ J ∈ PS, c J*lS I.1 I.2 J.1 J.2 := by
      rw [l _ (slr sq tF.rapid)]; refine sum_congr rfl fun I i => ?_
      --> n : i✝ ≠ j;  I : ℕ × ℕ;  i : I ∈ PS
      --> ⊢ c I * ∫ (y : Config 2), Phi I y * (GS lnt lw lt ‖y 0 - y 1‖ * F y) = c I * ∑ J ∈ PS, c J * lS I.1 I.2 J.1 J.2
      simp only [← mul_assoc, mul_comm _ (F _)]; simp only [mul_assoc]
      --> ⊢ c I * ∫ (y : Config 2), F y * (Phi I y * GS lnt lw lt ‖y 0 - y 1‖) = c I * ∑ J ∈ PS, c J * lS I.1 I.2 J.1 J.2
      rw [l _ ((Phi_t e i).rapid.mul_slow sq)]; congr 1; refine sum_congr rfl fun J j => ?_
      --> n : i✝ ≠ j✝;  J : ℕ × ℕ;  j : J ∈ PS
      --> ⊢ c J * ∫ (y : Config 2), Phi J y * (Phi I y * GS lnt lw lt ‖y 0 - y 1‖) = c J * lS I.1 I.2 J.1 J.2
      rw [← Phi_g e i j]; congr 2; ext y; /-> y : Config 2  ⊢ Phi J y * (Phi I y * GS lnt lw lt ‖y 0 - y 1‖) = GS lnt lw lt ‖y 0 - y 1‖ * (Phi I y * Phi J y) -/ ring
    have i1 := (tF.rapid.mul_slow (sq.mul tF.slow)).integrable
    --> i1 : Integrable (fun x => F x * (GS lnt lw lt ‖x 0 - x 1‖ * F x)) volume
    have i2 : Integrable fun y => 2*(F y*u y) := by fun_prop
    rw [← this, ← l u hu.rapid, ← integral_const_mul, ← integral_sub i2 i1]
    --> ⊢ ∫ (a : Config 2), 2 * (F a * u a) - F a * (GS lnt lw lt ‖a 0 - a 1‖ * F a) ≤ …
    refine integral_mono_ae (i2.sub i1) (slr sw (by fun_prop)).integrable ?_
    --> ⊢ (fun a => …) ≤ᵐ[volume] fun y => w ‖y 0 - y 1‖ * u y ^ 2
    filter_upwards [ae_distinct] with y hy
    --> y : Config 2;  hy : ∀ (i j : Fin 2), i ≠ j → y i ≠ y j
    --> ⊢ 2 * (F y * u y) - F y * (GS lnt lw lt ‖y 0 - y 1‖ * F y) ≤ w ‖y 0 - y 1‖ * u y ^ 2
    obtain ⟨a, b⟩ := hq ‖y 0 - y 1‖ (norm_sub_pos_iff.2 (hy 0 1 (by simp)))
    --> a : 0 ≤ w ‖y 0 - y 1‖;  b : 1 ≤ GS lnt lw lt ‖y 0 - y 1‖ * w ‖y 0 - y 1‖
    generalize w _ = W at *; generalize GS _ _ _ _ = Q at *
    --> W : ℝ;  a : 0 ≤ W;  Q : ℝ;  b : 1 ≤ Q * W  ⊢ 2 * (F y * u y) - F y * (Q * F y) ≤ W * u y ^ 2
    have : 0 < W := a.lt_of_ne (by rintro rfl; /-> a : 0 ≤ 0;  b : 1 ≤ Q * 0  ⊢ False -/ norm_num at b)
    refine le_of_mul_le_mul_left ?_ this
    --> ⊢ W * (2 * (F y * u y) - F y * (Q * F y)) ≤ W * (W * u y ^ 2)
    linarith [sq_nonneg (W*u y - F y), mul_le_mul_of_nonneg_left b (sq_nonneg (F y))]
  let s := Slice.several ![i,j] (Slice.injective_pair n)
  have o (p q r t) := s.lifts_overlaps hψ.rapid (pp_t p q).weight (pp_t r t).weight
  --> o : ∀ (p q r t : ℕ), s.Lifts ψ (fun u => (∫ (y : Config (Nat.succ 0).succ), pp p q y * u y) * ∫ (y : Config (Nat.succ 0).succ), pp r t y * u y) (s.rdm ψ (pp p q) (pp r t))
  have o2 (p q r t) := ((((((((o p q r t).add (o (lb p) (lb q) (lb r) (lb t))).sub (o (lb p) (lb q) r t)).sub (o p q (lb r) (lb t))).add (o (lb p) q (lb r) t)).add (o (lb p) q r (lb t))).add (o p (lb q) (lb r) t)).add (o p (lb q) r (lb t))).div_const 4
  have o3 := Slice.Lifts.sum (range lM) fun p _ => Slice.Lifts.sum (range lM) fun q _ => Slice.Lifts.sum (range lM) fun r _ => Slice.Lifts.sum (range lM) fun t _ => ((o2 p q r t).add (o2 q p t r)).const_mul (Zf p q r t)
  have := o3.le (s.lifts_mean hψ.rapid sw.weight) fun x => k _ (s.test hψ x)
  simp only [s, Slice.pair_rdm] at this
  exact this
end W
end
end

-- Module Low
def Low.Facts : Prop :=
  (∀ «a» : ℕ, «a» < (1 : ℕ) → (∀ «i» : ℕ, «i» < (3600 : ℕ) → ((0 : ℝ) ≤ ((Numerics.«waP» «a» (Numerics.«msh» «i») (Numerics.«msh» («i» + (1 : ℕ))) (0 : ℕ)) + (∑ «k» ∈ Finset.range (8 : ℕ), (min (0 : ℝ) (Numerics.«waP» «a» (Numerics.«msh» «i») (Numerics.«msh» («i» + (1 : ℕ))) … (the rest restates the numerics in Lean)
section
noncomputable section
namespace W
set_option maxHeartbeats 400000
open QM Numerics Finset Real
lemma GS_c (n) (c t : ℕ → ℝ) (d r) : GS (n+1) (fun j => if j < n then c j else d) (fun j => if j < n then t j else 0) r = GS n c t r + d := by
  rw [GS_app n 1 c (fun _ => d) t (fun _ => 0)]; /-> ⊢ GS n c t r + GS 1 (fun x => d) (fun x => 0) r = GS n c t r + d -/ simp [GS]
def KK := GS kn (fun j => |kcd j|) fun j => |ktd j|
lemma KK_b : Bd KK := bd_GS fun _ _ => abs_nonneg _
def WW := GS wn wcf wtf
lemma wtf_p (j) : 0 ≤ wtf j := by unfold wtf; /-> ⊢ 0 ≤ if j < gn then |gtd j| else if j - gn < kn then |ktd (j - gn)| else 0 -/ split_ifs <;> simp
lemma sa_p (a) : 0 < sa a := lt_max_of_lt_right (by norm_num)
lemma htf_p (a j) : 0 ≤ htf a j := by have := sa_p a; unfold htf; /-> this : 0 < sa a  ⊢ 0 ≤ sa a * |ktd j| / (sa a + |ktd j|) -/ positivity
def HH (a : ℕ) (x : Space) := GS kn (hcf a) (htf a) ‖x - ax (RR a)‖
@[fun_prop] lemma HH_s (a) : Slow (HH a) := (bd_GS fun _ _ => htf_p _ _).sl (by fun_prop)
def VE (x : Space) := ∑ a ∈ range 4, (HH a x - ZZ a/‖x - ax (RR a)‖)
@[fun_prop] lemma VE_w : Weight VE := by unfold VE; /-> ⊢ Weight fun x => ∑ a ∈ range 4, (HH a x - ZZ a / ‖x - ax (RR a)‖) -/ fun_prop
lemma conv0 {q t : ℝ} (hq : 0 < q) (ht : 0 ≤ t) (Q) (x : Space) : ∫ y, exp (-t*‖x-y‖^2) * gs q Q y = cvc t q * gs (q*t/(q+t)) Q x := by
  have := conv 0 0 hq ht Q x
  --> this : ∫ (y : Space), ↑(rexp (-t * ‖x - y‖ ^ 2)) * pg 0 0 q Q y = ∑ j ∈ range (0 + 1), ↑(↑(Nat.choose 0 j) * ↑(Nat.choose 0 j) * (↑j.factorial * π / (q + t) ^ (j + 1)) * (t / (q + t)) ^ (0 - j + (0 - j)) * √(π / (q + t))) * pg (0 - j) (0 - j) (q * t / (q + t)) Q x
  simp only [pg, mo, Nat.zero_sub, pow_zero, one_mul, ← Complex.ofReal_mul, integral_complex_ofReal, ← Complex.ofReal_sum, Complex.ofReal_inj] at this
  --> this : ∫ (x_1 : Space), rexp (-t * ‖x - x_1‖ ^ 2) * gs q Q x_1 = ∑ i ∈ range (0 + 1), ↑(Nat.choose 0 i) * ↑(Nat.choose 0 i) * (↑i.factorial * π / (q + t) ^ (i + 1)) * (t / (q + t)) ^ (0 + 0) * √(π / (q + t)) * gs (q * t / (q + t)) Q x
  rw [this]; /-> ⊢ ∑ i ∈ range (0 + 1), ↑(Nat.choose 0 i) * ↑(Nat.choose 0 i) * (↑i.factorial * π / (q + t) ^ (i + 1)) * (t / (q + t)) ^ (0 + 0) * √(π / (q + t)) * gs (q * t / (q + t)) Q x = cvc t q * gs (q * t / (q + t)) Q x -/ simp [cvc]
lemma ons (x : Config 17) : ∑ i, (∑ a ∈ range 4, HH a (x i) - (∑ j ∈ range kn, |kcd j|)/2) - EH/2 ≤ ∑ i, ∑ j ∈ Iio i, KK ‖x i - x j‖ := by
  have pk : PosKernel fun x y : Space => KK ‖x-y‖ := by unfold KK GS; /-> ⊢ PosKernel fun x y => ∑ j ∈ range kn, (fun j => |kcd j|) j * rexp (-(fun j => |ktd j|) j * ‖x - y‖ ^ 2) -/ exact PosKernel.sum fun j _ => (posKernel_gaussian (abs_nonneg _)).const_mul (abs_nonneg _)
  obtain ⟨c, C, hC⟩ := KK_b
  --> c : Continuous KK;  C : ℝ;  hC : ∀ (r : ℝ), |KK r| ≤ C
  have t (a) := gs_trial (sa_p a) (RR a)
  --> t : ∀ (a : ℕ), Trial (gs (sa a) (RR a))
  have := pk.onsager_density (m := volume) (σ := fun y => ∑ a ∈ range 4, sn a*gs (sa a) (RR a) y) (Continuous.measurable (by fun_prop)) (fun _ _ => hC _) (integrable_finsetSum _ fun a _ => (t a).integrable.const_mul _) x
  --> this : ∑ i, ((∫ (y : Space), KK ‖x i - y‖ * ∑ a ∈ range 4, sn a * gs (sa a) (RR a) y) - KK ‖x i - x i‖ / 2) - (∫ (y : Space), (∑ a ∈ range 4, sn a * gs (sa a) (RR a) y) * ∫ (z : Space), KK ‖y - z‖ * ∑ a ∈ range 4, sn a * gs (sa a) (RR a) z) / 2 ≤ ∑ i, ∑ j < i, KK ‖x i - x j‖
  have I {s : ℝ} (hs : 0 ≤ s) (x : Space) (a) := (slr ((bd_g hs).sl (f := fun y : Space => ‖x-y‖) (by fun_prop)) (t a).rapid).integrable
  --> I : ∀ {s : ℝ}, 0 ≤ s → ∀ (x : Space) (a : ℕ), Integrable (fun x_1 => rexp (-s * ‖x - x_1‖ ^ 2) * gs (sa a) (RR a) x_1) volume
  have e (x : Space) : ∫ y, KK ‖x-y‖*∑ a ∈ range 4, sn a*gs (sa a) (RR a) y = ∑ a ∈ range 4, HH a x := by
    simp only [mul_sum]; simp only [KK, GS, sum_mul, HH, ← sum_product', mul_mul_mul_comm |kcd _|]
    --> ⊢ ∫ (y : Space), ∑ x_1 ∈ range 4 ×ˢ range kn, |kcd x_1.2| * sn x_1.1 * (rexp (-|ktd x_1.2| * ‖x - y‖ ^ 2) * gs (sa x_1.1) (RR x_1.1) y) = ∑ x_1 ∈ range 4 ×ˢ range kn, hcf x_1.1 x_1.2 * rexp (-htf x_1.1 x_1.2 * ‖x - ax (RR x_1.1)‖ ^ 2)
    rw [integral_finsetSum _ fun k _ => (I (abs_nonneg _) x _).const_mul _]; congr! 1
    --> this : ∑ i, ((∫ (y : Space), KK ‖x✝¹ i - y‖ * …) - KK ‖x✝¹ i - x✝¹ i‖ / 2) - … ≤ ∑ i, ∑ j < i, KK ‖x✝¹ i - x✝¹ j‖
    --> x✝ : ℕ × ℕ;  a✝ : x✝ ∈ range 4 ×ˢ range kn
    --> ⊢ ∫ (a : Space), |kcd x✝.2| * sn x✝.1 * (rexp (-|ktd x✝.2| * ‖x - a‖ ^ 2) * gs (sa x✝.1) (RR x✝.1) a) = hcf x✝.1 x✝.2 * rexp (-htf x✝.1 x✝.2 * ‖x - ax (RR x✝.1)‖ ^ 2)
    rw [integral_const_mul, conv0 (sa_p _) (abs_nonneg _), gs, hcf, htf]; /-> ⊢ |kcd x✝.2| * sn x✝.1 * (cvc |ktd x✝.2| (sa x✝.1) * rexp (-(sa x✝.1 * |ktd x✝.2| / (sa x✝.1 + |ktd x✝.2|)) * ‖x - ax (RR x✝.1)‖ ^ 2)) = sn x✝.1 * |kcd x✝.2| * cvc |ktd x✝.2| (sa x✝.1) * rexp (-(sa x✝.1 * |ktd x✝.2| / (sa x✝.1 + |ktd x✝.2|)) * ‖x - ax (RR x✝.1)‖ ^ 2) -/ ring
  have f : ∫ y, (∑ a ∈ range 4, sn a*gs (sa a) (RR a) y)*∑ a ∈ range 4, HH a y = EH := by
    simp only [sum_mul]; simp only [HH, GS, mul_sum, EH, ← sum_product', mul_mul_mul_comm (sn _) (gs ..), norm_sub_rev _ (ax _), mul_comm (gs ..) (exp _)]
    --> ⊢ ∫ (y : Space), ∑ x ∈ range 4 ×ˢ range 4 ×ˢ range kn, sn x.1 * hcf x.2.1 x.2.2 * (rexp (-htf x.2.1 x.2.2 * ‖ax (RR x.2.1) - y‖ ^ 2) * gs (sa x.1) (RR x.1) y) = ∑ x ∈ range 4 ×ˢ range 4 ×ˢ range kn, sn x.1 * hcf x.2.1 x.2.2 * (cvc (htf x.2.1 x.2.2) (sa x.1) * rexp (-(sa x.1 * htf x.2.1 x.2.2 / (sa x.1 + htf x.2.1 x.2.2)) * (RR x.2.1 - RR x.1) ^ 2))
    rw [integral_finsetSum _ fun k _ => (I (htf_p _ _) _ _).const_mul _]; congr! 1
    --> x✝ : ℕ × ℕ × ℕ;  a✝ : x✝ ∈ range 4 ×ˢ range 4 ×ˢ range kn
    --> ⊢ ∫ (a : Space), sn x✝.1 * hcf x✝.2.1 x✝.2.2 * (rexp (-htf x✝.2.1 x✝.2.2 * ‖ax (RR x✝.2.1) - a‖ ^ 2) * gs (sa x✝.1) (RR x✝.1) a) = sn x✝.1 * hcf x✝.2.1 x✝.2.2 * (cvc (htf x✝.2.1 x✝.2.2) (sa x✝.1) * rexp (-(sa x✝.1 * htf x✝.2.1 x✝.2.2 / (sa x✝.1 + htf x✝.2.1 x✝.2.2)) * (RR x✝.2.1 - RR x✝.1) ^ 2))
    rw [integral_const_mul, conv0 (sa_p _) (htf_p _ _), gs, ax_d, sq_abs]
  simp only [e, f] at this
  --> this : ∑ x_1, (∑ a ∈ range 4, HH a (x x_1) - KK ‖x x_1 - x x_1‖ / 2) - EH / 2 ≤ ∑ i, ∑ j < i, KK ‖x i - x j‖
  simpa [show KK 0 = ∑ j ∈ range kn, |kcd j| by simp [KK, GS]] using this
def gX (k : ℕ) (x : Space) := ∑ i ∈ range nK, XX k i*fam 0 i x
lemma gX_r (k) : Rapid (gX k) := by unfold gX; /-> ⊢ Rapid fun x => ∑ i ∈ range nK, XX k i * fam 0 i x -/ fun_prop
lemma gX_i (k) {g} (h : Rapid g) : ip (gX k) g = ∑ i ∈ range nK, XX k i*ip (fam 0 i) g := ip_lin _ _ (fam_r 0) h
lemma gX_le {ψ : Config 17 → ℝ} (hψ : Test ψ) (P : Pauli 10 ψ) (n : ∫ x, ψ x^2 = 1) : ∑ i, ∑ k ∈ range nX, rdm₁ ψ i (gX k) (gX k) ≤ 2*XC := by
  rw [sum_comm, XC, mul_sum]; refine sum_le_sum fun k _ => ?_
  --> k : ℕ;  x✝ : k ∈ range nX
  --> ⊢ ∑ x, rdm₁ ψ x (gX k) (gX k) ≤ 2 * ∑ i ∈ range nK, XX k i * ∑ j ∈ range nK, XX k j * ipn 0 0 i j
  have e : ∫ y, gX k y^2 = ∑ i ∈ range nK, XX k i*∑ j ∈ range nK, XX k j*ipn 0 0 i j := by
    simp only [sq]; refine (gX_i k (gX_r k)).trans (sum_congr rfl fun i _ => ?_)
    --> i : ℕ;  x✝ : i ∈ range nK
    --> ⊢ XX k i * ip (fam 0 i) (gX k) = XX k i * ∑ j ∈ range nK, XX k j * ipn 0 0 i j
    rw [ip_c, gX_i k (fam_r _ _)]; /-> ⊢ XX k i * ∑ i_1 ∈ range nK, XX k i_1 * ip (fam 0 i_1) (fam 0 i) = XX k i * ∑ j ∈ range nK, XX k j * ipn 0 0 i j -/ simp only [ip_c _ (fam 0 i), ipn_eq]
  have a (s) := spinRdm₁_le s P hψ.rapid (gX_r k)
  --> a : ∀ (s : ℕ), spinRdm₁ 10 ψ s (gX k) (gX k) ≤ (∫ (y : Space), gX k y ^ 2) * ∫ (x : Config 17), ψ x ^ 2
  simp only [n, e, mul_one, spinRdm₁] at a
  --> a : ∀ (s : ℕ), ∑ i with spin 10 i = s, rdm₁ ψ i (gX k) (gX k) ≤ ∑ i ∈ range nK, XX k i * ∑ j ∈ range nK, XX k j * ipn 0 0 i j
  rw [sum_by_spin 10, s2]; /-> ⊢ ∑ i with spin 10 i = 0, rdm₁ ψ i (gX k) (gX k) + ∑ i with spin 10 i = 1, rdm₁ ψ i (gX k) (gX k) ≤ … -/ linarith [a 0, a 1]
lemma one2 (h : Low.Facts) (o : One.Facts) (r : Rad.Facts) {u} (hu : Test u) :
    -(sig + ∑ a ∈ range 4, kap a) * ∫ y, u y^2 ≤ form₁ VE u u + ∑ p ∈ range lM, ∑ q ∈ range lM, -hs p q*(ip (lorb p) u*ip (lorb q) u) + ∑ k ∈ range nX, ip (gX k) u*ip (gX k) u := by
  obtain ⟨-, -, h1, h2, h3, h4, -⟩ := h
  --> h1 : ∀ a < 4, ∀ i < 3600, 0 ≤ wvP a (msh i) (msh (i + 1)) 0 + ∑ k ∈ range 8, min 0 (wvP a (msh i) (msh (i + 1)) (k + 1))
  --> h2 : ∀ a < 4, 0 < ep a;  h3 : ∑ a ∈ range 4, (th a + 8 * ep a) ≤ 1
  --> h4 : psd nK fun i j => ∑ k ∈ range nX, XX k i * XX k j - MM i j - if i < lM ∧ j < lM then hs i j else 0
  have A := one o r hu.trial
  --> A : 0 ≤ ∑ a ∈ range 4, Hf a u u + sig * ip u u + quad nK MM fun i => ip (fam 0 i) u
  have B : 0 ≤ quad _ _ _ := h4 fun i => ip (fam 0 i) u
  --> B : 0 ≤ quad nK (fun i j => ∑ k ∈ range nX, XX k i * XX k j - MM i j - if i < lM ∧ j < lM then hs i j else 0) fun i => ip (fam 0 i) u
  rw [quad_sub, quad_sub, quad_sum] at B
  --> B : 0 ≤ ((∑ a ∈ range nX, quad nK (fun i j => XX a i * XX a j) fun i => ip (fam 0 i) u) - quad nK MM fun i => ip (fam 0 i) u) - quad nK (fun i j => …) fun i => ip (fam 0 i) u
  have X (k) : quad nK (fun i j => XX k i*XX k j) (fun i => ip (fam 0 i) u) = ip (gX k) u*ip (gX k) u := by
    rw [gX_i k hu.rapid, sum_mul_sum, quad]; /-> ⊢ ∑ i ∈ range nK, ∑ j ∈ range nK, ip (fam 0 i) u * (XX k i * XX k j) * ip (fam 0 j) u = ∑ i ∈ range nK, ∑ j ∈ range nK, XX k i * ip (fam 0 i) u * (XX k j * ip (fam 0 j) u) -/ exact sum_congr rfl fun _ _ => sum_congr rfl fun _ _ => by ring
  simp only [X] at B
  --> B : 0 ≤ (∑ x ∈ range nX, ip (gX x) u * ip (gX x) u - quad nK MM fun i => ip (fam 0 i) u) - …
  have le : lM ≤ nK := by simp [o.1]
  have C : quad nK (fun i j => if i < lM ∧ j < lM then hs i j else 0) (fun i => ip (fam 0 i) u) = ∑ p ∈ range lM, ∑ q ∈ range lM, hs p q*(ip (lorb p) u*ip (lorb q) u) := by
    rw [quad, ← sum_subset (range_mono le) fun i _ n => by simp [mem_range.not.1 n]]; refine sum_congr rfl fun i hi => ?_
    --> i : ℕ;  hi : i ∈ range lM
    --> ⊢ ∑ j ∈ range nK, (ip (fam 0 i) u * …) * ip (fam 0 j) u = ∑ q ∈ range lM, hs i q * (ip (lorb i) u * ip (lorb q) u)
    rw [← sum_subset (range_mono le) fun i _ n => by simp [mem_range.not.1 n]]; refine sum_congr rfl fun j hj => ?_
    --> j : ℕ;  hj : j ∈ range lM  ⊢ … = hs i j * (ip (lorb i) u * ip (lorb j) u)
    rw [mem_range] at hi hj; rw [if_pos ⟨hi, hj⟩, fam_orb o hi, fam_orb o hj]; /-> hi : i < lM;  hj : j < lM  ⊢ ip (lorb i) u * hs i j * ip (lorb j) u = hs i j * (ip (lorb i) u * ip (lorb j) u) -/ ring
  have D (a) (ha : a ∈ range 4) : Hf a u u ≤ (th a+8*ep a)*form₁ (fun _ => 0) u u + kap a*(∫ y, u y^2) + ∫ x, (HH a x - ZZ a/‖x - ax (RR a)‖)*(u x*u x) := by
    rw [mem_range] at ha
    --> ha : a < 4
    have k : ∫ x, Vs a x*(u x*u x) ≤ ep a*(∫ x, 1/‖x - ax (RR a)‖^2*u x^2) + kap a*(∫ y, u y^2) + ∫ x, (HH a x - ZZ a/‖x - ax (RR a)‖)*(u x*u x) := by
      simp (disch := fun_prop) only [← integral_const_mul, ← integral_add]
      --> ⊢ ∫ (x : Space), Vs a x * (u x * u x) ≤ ∫ (a_1 : Space), ep a * (1 / ‖a_1 - ax (RR a)‖ ^ 2 * u a_1 ^ 2) + kap a * u a_1 ^ 2 + (HH a a_1 - ZZ a / ‖a_1 - ax (RR a)‖) * (u a_1 * u a_1)
      refine integral_mono_ae (by fun_prop) (by fun_prop) ?_
      --> ⊢ (fun x => Vs a x * (u x * u x)) ≤ᵐ[volume] fun a_1 => …
      filter_upwards [volume.ae_ne (ax (RR a))] with x hx
      --> x : Space;  hx : x ≠ ax (RR a)
      --> ⊢ Vs a x * (u x * u x) ≤ ep a * (1 / ‖x - ax (RR a)‖ ^ 2 * u x ^ 2) + kap a * u x ^ 2 + (HH a x - ZZ a / ‖x - ax (RR a)‖) * (u x * u x)
      have := pw (h1 a ha) (.inl (h2 a ha)) (fun j => by split_ifs <;> simp [htf_p, vt_pos]) (norm_sub_pos_iff.2 hx)
      --> this : 0 ≤ ep a / ‖x - ax (RR a)‖ ^ 2 + -ZZ a / ‖x - ax (RR a)‖ + GS (kn + (vn a + 1)) (fun j => if j < kn then hcf a j else if j - kn < vn a then -vc a (j - kn) else kap a) (fun j => if j < kn then htf a j else if j - kn < vn a then vt a (j - kn) else 0) ‖x - ax (RR a)‖
      rw [GS_app kn (vn a+1) (hcf a) (fun j => if j < vn a then -vc a j else kap a) (htf a) (fun j => if j < vn a then vt a j else 0), GS_c, GS_neg] at this
      --> this : 0 ≤ … + (GS kn (hcf a) (htf a) ‖x - ax (RR a)‖ + (-GS (vn a) (vc a) (vt a) ‖x - ax (RR a)‖ + kap a))
      unfold Vs Vr HH; /-> ⊢ GS (vn a) (vc a) (vt a) ‖x - ax (RR a)‖ * (u x * u x) ≤ … + (GS kn (hcf a) (htf a) ‖x - ax (RR a)‖ - ZZ a / ‖x - ax (RR a)‖) * (u x * u x) -/ linear_combination u x^2*this
    rw [Hf, f0]; /-> ⊢ th a * ((∫ (x : Space), gradSq u x) / 2) + ∫ (x : Space), Vs a x * (u x * u x) ≤ ((th a + 8 * ep a) * ((∫ (x : Space), gradSq u x) / 2) + kap a * ∫ (y : Space), u y ^ 2) + … -/ linarith [mul_le_mul_of_nonneg_left (hardy hu (ax (RR a))) (h2 a ha).le]
  --> D : ∀ a ∈ range 4, Hf a u u ≤ ((th a + 8 * ep a) * form₁ (fun x => 0) u u + kap a * ∫ (y : Space), u y ^ 2) + ∫ (x : Space), (HH a x - ZZ a / ‖x - ax (RR a)‖) * (u x * u x)
  have D := sum_le_sum D
  --> D : ∑ i ∈ range 4, Hf i u u ≤ ∑ i ∈ range 4, (((th i + 8 * ep i) * form₁ (fun x => 0) u u + kap i * ∫ (y : Space), u y ^ 2) + ∫ (x : Space), (HH i x - ZZ i / ‖x - ax (RR i)‖) * (u x * u x))
  rw [sum_add_distrib, sum_add_distrib, ← sum_mul, ← sum_mul, ← integral_finsetSum _ fun a _ => by fun_prop] at D
  --> D : ∑ i ∈ range 4, Hf i u u ≤ ((∑ i ∈ range 4, (th i + 8 * ep i)) * form₁ (fun x => 0) u u + (∑ i ∈ range 4, kap i) * ∫ (y : Space), u y ^ 2) + ∫ (a : Space), ∑ i ∈ range 4, (HH i a - ZZ i / ‖a - ax (RR i)‖) * (u a * u a)
  simp only [← sum_mul] at D
  --> D : ∑ i ∈ range 4, Hf i u u ≤ … + ∫ (a : Space), (∑ i ∈ range 4, (HH i a - ZZ i / ‖a - ax (RR i)‖)) * (u a * u a)
  have E : form₁ VE u u = form₁ (fun _ => 0) u u + ∫ x, VE x*(u x*u x) := by
    rw [form₁_eq VE_w hu.trial hu.trial, form₁_eq (by fun_prop) hu.trial hu.trial]; /-> ⊢ ∑ k, (∫ (x : Space), pd (unit k) u x * pd (unit k) u x) / 2 + ∫ (x : Space), VE x * (u x * u x) = (∑ k, (∫ (x : Space), pd (unit k) u x * pd (unit k) u x) / 2 + ∫ (x : Space), 0 * (u x * u x)) + ∫ (x : Space), VE x * (u x * u x) -/ simp
  --> E : form₁ VE u u = form₁ (fun x => 0) u u + ∫ (x : Space), VE x * (u x * u x)
  have F : 0 ≤ form₁ (fun _ => 0) u u := by rw [f0]; unfold gradSq; /-> ⊢ 0 ≤ (∫ (x : Space), ∑ k, pd (unit k) u x ^ 2) / 2 -/ positivity
  --> F : 0 ≤ form₁ (fun x => 0) u u
  have G : ip u u = ∫ y, u y^2 := by simp [ip, sq]
  rw [G] at A; rw [E]; simp only [neg_mul, sum_neg_distrib, VE]
  --> A : 0 ≤ (∑ a ∈ range 4, Hf a u u + sig * ∫ (y : Space), u y ^ 2) + quad nK MM fun i => ip (fam 0 i) u
  --> ⊢ -((sig + ∑ a ∈ range 4, kap a) * ∫ (y : Space), u y ^ 2) ≤ (form₁ (fun x => 0) u u + ∫ (x : Space), (∑ a ∈ range 4, (HH a x - ZZ a / ‖x - ax (RR a)‖)) * (u x * u x)) + -∑ x ∈ range lM, ∑ x_1 ∈ range lM, hs x x_1 * (ip (lorb x) u * ip (lorb x_1) u) + …
  linarith [mul_le_mul_of_nonneg_right h3 F]
theorem lower (h : Low.Facts) (o : One.Facts) (r : Rad.Facts) (e : Eril.Facts) (t : Two.Facts) (p : Pw.Facts) {ψ} (hψ : Test ψ) (P : Pauli 10 ψ) (n : ∫ x, ψ x^2 = 1) :
    LOW ≤ states.energy ψ := by
  have bl {p} (hp : p < lM) := (lbf e hp).1
  --> bl : ∀ {p : ℕ}, p < lM → lb p < lM
  obtain ⟨m, m1, m2⟩ := exists_spinOrbitals (n := 2*lM) (· % 2) (f := fun p => lorb (p/2)) (by simp) P hψ.rapid n (fun _ _ => (lorb_t _).rapid)
    (psd_congr (psd_of_blocks (m := 2) (size := fun _ => lM) (fun _ _ => o.2.2.2.2.1) (· % 2) (· / 2) (by intros; omega)) fun i hi j hj => by
      --> i : ℕ;  hi : i < 2 * lM;  j : ℕ;  hj : j < 2 * lM
      --> ⊢ (if i % 2 = j % 2 then dl (i / 2) (j / 2) - ipn 0 0 (i / 2) (j / 2) else 0) = SpinOrbitals.δ i j - SpinOrbitals.δ (i % 2) (j % 2) * ∫ (y : Space), lorb (i / 2) y * lorb (j / 2) y
      rw [← ipn_eq, fam_orb o (by omega), fam_orb o (by omega)]; clear * -; unfold ip dl SpinOrbitals.δ; push_cast; /-> ⊢ (if i % 2 = j % 2 then (if i / 2 = j / 2 then 1 else 0) - ∫ (x : Space), lorb (i / 2) x * lorb (j / 2) x else 0) = (if i = j then 1 else 0) - (if i % 2 = j % 2 then 1 else 0) * ∫ (x : Space), lorb (i / 2) x * lorb (j / 2) x -/ split_ifs <;> first | omega | ring)
  --> m : SpinOrbitals (fun x => x % 2) (spinCount 17 10)
  --> m1 : ∀ p < 2 * lM, ∀ q < 2 * lM, p % 2 = q % 2 → m.γ p q = spinRdm₁ 10 ψ (p % 2) (lorb (p / 2)) (lorb (q / 2))
  --> m2 : ∀ p < 2 * lM, ∀ q < 2 * lM, ∀ r < 2 * lM, ∀ s < 2 * lM, p % 2 = r % 2 → q % 2 = s % 2 → m.Γ p q r s = spinRdm₂ 10 ψ (p % 2) (q % 2) (lorb (p / 2)) (lorb (q / 2)) (lorb (r / 2)) (lorb (s / 2))
  have C := cert ((rd_model m lM).cx (lbb e) fun _ => bl) fun p hp => by have := (lbf e hp).2.2.1; /-> p : ℕ;  hp : p < lM;  this : lok (lb p) + lok p = 16  ⊢ lok p ≤ 16 -/ omega
  --> C : 0 ≤ ((S4 fun p q r s => Zf p q r s * cG lb (g2 m) p q r s) + S2 fun p r => hc p r * cg lb (g1 m) p r) + cst
  have sl {p} (hp : p < lM) (s) : so s p < 2*lM := by unfold so; /-> ⊢ 2 * p + s % 2 < 2 * lM -/ omega
  have sd (s p) : so s p/2 = p := by unfold so; /-> ⊢ (2 * p + s % 2) / 2 = p -/ omega
  have G1 {p r} (hp : p < lM) (hr : r < lM) : g1 m p r = ∑ i, rdm₁ ψ i (lorb p) (lorb r) := by
    rw [sum_by_spin 10]; refine sum_congr rfl fun s hs => ?_
    --> s : ℕ;  hs : s ∈ range 2
    --> ⊢ m.γ (so s p) (so s r) = ∑ i with spin 10 i = s, rdm₁ ψ i (lorb p) (lorb r)
    rw [m1 _ (sl hp s) _ (sl hr s) (by simp [som]), som, sd, sd, Nat.mod_eq_of_lt (mem_range.1 hs)]; /-> ⊢ spinRdm₁ 10 ψ s (lorb p) (lorb r) = ∑ i with spin 10 i = s, rdm₁ ψ i (lorb p) (lorb r) -/ rfl
  have G2 {p q r u} (hp : p < lM) (hq : q < lM) (hr : r < lM) (hu : u < lM) : g2 m p q r u = ∑ i, ∑ j ∈ Iio i, (RR2 ψ i j p q r u + RR2 ψ j i p q r u) := by
    rw [sum_pairs_by_spin 10]; refine sum_congr rfl fun s hs => sum_congr rfl fun t ht => ?_
    --> s : ℕ;  hs : s ∈ range 2;  t : ℕ;  ht : t ∈ range 2
    --> ⊢ m.Γ (so s p) (so t q) (so s r) (so t u) = ∑ i with spin 10 i = s, ∑ j with spin 10 j = t ∧ j ≠ i, RR2 ψ i j p q r u
    rw [m2 _ (sl hp s) _ (sl hq t) _ (sl hr s) _ (sl hu t) (by simp [som]) (by simp [som])]
    --> ⊢ spinRdm₂ 10 ψ (so s p % 2) (so t q % 2) (lorb (so s p / 2)) (lorb (so t q / 2)) (lorb (so s r / 2)) (lorb (so t u / 2)) = …
    simp only [som, sd, Nat.mod_eq_of_lt (mem_range.1 hs), Nat.mod_eq_of_lt (mem_range.1 ht)]; /-> ⊢ spinRdm₂ 10 ψ s t (lorb p) (lorb q) (lorb r) (lorb u) = … -/ rfl
  have bW : Bd WW := bd_GS fun _ _ => wtf_p _
  have hq : ∀ r > 0, 0 ≤ WW r ∧ 1 ≤ GS lnt lw Numerics.lt r * WW r := fun r hr => by
    --> r : ℝ;  hr : r > 0  ⊢ 0 ≤ WW r ∧ 1 ≤ GS lnt lw lt r * WW r
    have a := pw (h.1 0 one_pos) (by simp) wtf_p hr
    --> a : 0 ≤ 0 / r ^ 2 + 0 / r + GS wn wcf wtf r
    have b := pw (h.2.1 0 one_pos) (by simp) (fun j => by split_ifs; exacts [add_nonneg (abs_nonneg _) (wtf_p _), le_rfl]) hr
    --> b : 0 ≤ 0 / r ^ 2 + 0 / r + GS (lnt * wn + 1) (fun j => if j < lnt * wn then lw (j / wn) * wcf (j % wn) else -1) (fun j => if j < lnt * wn then lt (j / wn) + wtf (j % wn) else 0) r
    rw [GS_c, GS_mul] at b; simp only [zero_div] at a b; unfold WW; /-> a : 0 ≤ 0 + 0 + GS wn wcf wtf r;  b : 0 ≤ 0 + 0 + (GS lnt lw lt r * GS wn wcf wtf r + -1)  ⊢ 0 ≤ GS wn wcf wtf r ∧ 1 ≤ GS lnt lw lt r * GS wn wcf wtf r -/ constructor <;> linarith
  have T : (S4 fun p q r s => Zf p q r s*cG lb (g2 m) p q r s) ≤ ∑ i, ∑ j ∈ Iio i, ∫ x, WW ‖x i - x j‖*ψ x^2 := by
    have a : ZG (g2 m) = 2*S4 fun p q r s => Zf p q r s*cG lb (g2 m) p q r s := by
      rw [two_mul, S4add, ZG]; congr 1; ext p q r s; simp only [cG, g2_sw m q, g2_sw m (lb q)]; ring
    have b : ZG (g2 m) = ZG (∑ i, ∑ j ∈ Iio i, (RR2 ψ i j + RR2 ψ j i)) := by
      unfold ZG S4; refine S2cg fun p hp q hq => S2cg fun r hr s hs => ?_
      --> p : ℕ;  hp : p < lM;  q : ℕ;  hq : q < lM;  r : ℕ;  hr : r < lM;  s : ℕ;  hs : s < lM
      --> ⊢ (fun p q r s => Zf p q r s * (cG lb (g2 m) p q r s + cG lb (g2 m) q p s r)) p q r s = (fun p q r s => Zf p q r s * (cG lb … p q r s + cG lb (∑ i, ∑ j < i, (RR2 ψ i j + RR2 ψ j i)) q p s r)) p q r s
      have := bl hp; have := bl hq; have := bl hr; have := bl hs
      --> this✝² : lb p < lM;  this✝¹ : lb q < lM;  this✝ : lb r < lM;  this : lb s < lM
      simp (disch := assumption) only [cG, G2, Finset.sum_apply, Pi.add_apply]
    obtain ⟨L, hL⟩ : ∃ L : _ →+ ℝ, ZG = L := ⟨.mk' ZG fun a b => by simp only [ZG, S4add]; congr 1; ext p q r s; simp only [cG, Pi.add_apply]; ring, rfl⟩
    --> L : (ℕ → ℕ → ℕ → ℕ → ℝ) →+ ℝ;  hL : ZG = ⇑L
    refine le_of_mul_le_mul_left ?_ two_pos
    --> ⊢ (2 * S4 …) ≤ 2 * …
    rw [← a, b]; simp only [hL, map_sum, map_add, mul_sum]; rw [← hL]
    --> ⊢ ∑ x, ∑ x_1 < x, (ZG (RR2 ψ x x_1) + ZG (RR2 ψ x_1 x)) ≤ ∑ x, ∑ i < x, 2 * ∫ (x_1 : Fin 17 → Space), WW ‖x_1 x - x_1 i‖ * ψ x_1 ^ 2
    refine sum_le_sum fun i _ => sum_le_sum fun j hj => ?_
    --> i : Fin 17;  x✝ : i ∈ univ;  j : Fin 17;  hj : j ∈ Iio i
    --> ⊢ ZG (RR2 ψ i j) + ZG (RR2 ψ j i) ≤ 2 * ∫ (x : Fin 17 → Space), WW ‖x i - x j‖ * ψ x ^ 2
    have a := two_pair e t bW hq hψ (mem_Iio.1 hj).ne
    --> a : ZG (RR2 ψ j i) ≤ ∫ (x : Config 17), WW ‖x j - x i‖ * ψ x ^ 2
    have sw (x : Config 17) := norm_sub_rev (x j) (x i)
    --> sw : ∀ (x : Config 17), ‖x j - x i‖ = ‖x i - x j‖
    simp only [sw] at a
    --> a : ZG (RR2 ψ j i) ≤ ∫ (x : Config 17), WW ‖x i - x j‖ * ψ x ^ 2
    have b := two_pair e t bW hq hψ (mem_Iio.1 hj).ne'
    --> b : ZG (RR2 ψ i j) ≤ ∫ (x : Config 17), WW ‖x i - x j‖ * ψ x ^ 2
    linarith
  have O1 (i) : -(sig + ∑ a ∈ range 4, kap a)*∫ x, ψ x^2 ≤ (∫ x, gradSqOf i ψ x)/2 + (∫ x, VE (x i)*ψ x^2) + ∑ a ∈ range lM, ∑ b ∈ range lM, -hs a b*rdm₁ ψ i (lorb a) (lorb b) + ∑ k ∈ range nX, rdm₁ ψ i (gX k) (gX k) := by
    have E (F : ℕ ⊕ ℕ → ℕ ⊕ ℕ → ℝ) : ∑ a ∈ (range lM).disjSum (range nX), ∑ b ∈ (range lM).disjSum (range nX), Sum.elim (fun a => Sum.elim (fun b => -hs a b) 0 b) (fun a => Sum.elim 0 (fun b => if a = b then 1 else 0) b) a*F a b =
        ∑ a ∈ range lM, ∑ b ∈ range lM, -hs a b*F (.inl a) (.inl b) + ∑ k ∈ range nX, F (.inr k) (.inr k) := by
      simp +contextual [-mem_range]
    refine (lift₁ (f := Sum.elim lorb gX) hψ i VE_w (fun a _ => ?_) fun u hu => (one2 h o r hu).trans_eq ((add_assoc _ _ _).trans (congrArg _ (E fun a b => ip (Sum.elim lorb gX a) u*ip (Sum.elim lorb gX b) u).symm))).trans_eq ?_
    --> a : ℕ ⊕ ℕ;  x✝ : a ∈ (range lM).disjSum (range nX)  ⊢ Weight (Sum.elim lorb gX a)
    · cases a; /-> val✝ : ℕ;  x✝ : Sum.inl val✝ ∈ (range lM).disjSum (range nX)  ⊢ Weight (Sum.elim lorb gX (Sum.inl val✝)) -/ exacts [(lorb_t _).weight, (gX_r _).weight]
    --> ⊢ (… + ∫ (x : Config 17), VE (x i) * ψ x ^ 2) + ∑ a ∈ (range lM).disjSum (range nX), ∑ b ∈ (range lM).disjSum (range nX), Sum.elim (fun a => Sum.elim (fun b => -hs a b) 0 b) (fun a => Sum.elim 0 (fun b => if a = b then 1 else 0) b) a * rdm₁ ψ i (Sum.elim lorb gX a) (Sum.elim lorb gX b) = ((∫ (x : Config 17), gradSqOf i ψ x) / 2 + …) + … + …
    · rw [E, ← add_assoc]; /-> ⊢ … + ∑ a ∈ range lM, ∑ b ∈ range lM, -hs a b * rdm₁ ψ i (Sum.elim lorb gX (Sum.inl a)) (Sum.elim lorb gX (Sum.inl b)) + ∑ k ∈ range nX, rdm₁ ψ i (Sum.elim lorb gX (Sum.inr k)) (Sum.elim lorb gX (Sum.inr k)) = … -/ rfl
  have O := sum_le_sum (s := univ) fun i _ => O1 i
  --> O : ∑ i, -(sig + ∑ a ∈ range 4, kap a) * ∫ (x : Fin 17 → Space), ψ x ^ 2 ≤ ∑ i, (((∫ (x : Config 17), gradSqOf i ψ x) / 2 + ∫ (x : Fin 17 → Space), VE (x i) * ψ x ^ 2) + ∑ a ∈ range lM, ∑ b ∈ range lM, -hs a b * rdm₁ ψ i (lorb a) (lorb b) + ∑ k ∈ range nX, rdm₁ ψ i (gX k) (gX k))
  have OX := gX_le hψ P n
  --> OX : ∑ i, ∑ k ∈ range nX, rdm₁ ψ i (gX k) (gX k) ≤ 2 * XC
  have O2 : ∑ i, ∑ a ∈ range lM, ∑ b ∈ range lM, hs a b*rdm₁ ψ i (lorb a) (lorb b) = S2 fun p r => hc p r*cg lb (g1 m) p r := by
    have sb (f : ℕ → ℝ) : ∑ q ∈ range lM, f (lb q) = ∑ q ∈ range lM, f q :=
      sum_nbij' lb lb (fun _ h => mem_range.2 (bl (mem_range.1 h))) (fun _ h => mem_range.2 (bl (mem_range.1 h))) (by simp [lbb e]) (by simp [lbb e]) (by simp)
    have k : ∑ p ∈ range lM, ∑ r ∈ range lM, hc (lb p) (lb r)*g1 m p r = ∑ p ∈ range lM, ∑ r ∈ range lM, hc p r*g1 m (lb p) (lb r) := by
      rw [← sb]; congr! 1; rw [← sb]; /-> x✝ : ℕ;  a✝ : x✝ ∈ range lM  ⊢ ∑ q ∈ range lM, hc (lb (lb x✝)) (lb (lb q)) * g1 m (lb x✝) (lb q) = ∑ r ∈ range lM, hc x✝ r * g1 m (lb x✝) (lb r) -/ simp only [lbb e]
    trans S2 fun p r => hs p r*g1 m p r
    --> ⊢ ∑ i, ∑ a ∈ range lM, ∑ b ∈ range lM, hs a b * rdm₁ ψ i (lorb a) (lorb b) = S2 fun p r => hs p r * g1 m p r
    · rw [sum_comm]; refine sum_congr rfl fun p hp => ?_; rw [sum_comm]; refine sum_congr rfl fun r hr => ?_
      --> p : ℕ;  hp : p ∈ range lM;  r : ℕ;  hr : r ∈ range lM
      --> ⊢ ∑ x, hs p r * rdm₁ ψ x (lorb p) (lorb r) = (fun p r => hs p r * g1 m p r) p r
      beta_reduce; /-> ⊢ ∑ x, hs p r * rdm₁ ψ x (lorb p) (lorb r) = hs p r * g1 m p r -/ rw [G1 (mem_range.1 hp) (mem_range.1 hr), mul_sum]
    --> ⊢ (S2 fun p r => hs p r * g1 m p r) = S2 fun p r => hc p r * cg lb (g1 m) p r
    simp only [S2, hs, cg, div_mul_eq_mul_div, ← mul_div_assoc, ← sum_div, add_mul, mul_add, sum_add_distrib, k]
  simp only [neg_mul, sum_neg_distrib, sum_add_distrib, O2, n, sum_const, card_univ, Fintype.card_fin, nsmul_eq_mul] at O
  --> O : -(↑17 * ((sig + ∑ a ∈ range 4, kap a) * 1)) ≤ ((∑ x, (∫ (x_1 : Config 17), gradSqOf x ψ x_1) / 2 + ∑ x, ∫ (x_1 : Fin 17 → Space), VE (x_1 x) * ψ x_1 ^ 2) + -S2 fun p r => hc p r * cg lb (g1 m) p r) + ∑ x, ∑ k ∈ range nX, rdm₁ ψ x (gX k) (gX k)
  have iW (i j : Fin 17) : Integrable fun x : Config 17 => WW ‖x i - x j‖*ψ x^2 := (slr (bW.sl (by fun_prop)) (by fun_prop)).integrable
  have iV (i : Fin 17) : Integrable fun x : Config 17 => VE (x i)*ψ x^2 := by unfold VE; /-> ⊢ Integrable (fun x => (∑ a ∈ range 4, (HH a (x i) - ZZ a / ‖x i - ax (RR a)‖)) * ψ x ^ 2) volume -/ fun_prop
  have wP : Weight states.potential := Weight.molecule (N := 17) (up := 10) (nuclei := nuclei)
  have V : ∑ i, (∫ x, VE (x i)*ψ x^2) + (∑ i, ∑ j ∈ Iio i, ∫ x, WW ‖x i - x j‖*ψ x^2) + (NRep - EH/2 - 17*((∑ j ∈ range kn, |kcd j|)/2) - 136*de)*∫ x, ψ x^2 ≤ ∫ x, states.potential x*ψ x^2 := by
    have i0 (i) := integrable_finsetSum (Iio i) fun j _ => iW i j
    --> i0 : ∀ (i : Fin 17), Integrable (fun a => ∑ i_1 < i, WW ‖a i - a i_1‖ * ψ a ^ 2) volume
    have i1 := integrable_finsetSum univ fun i _ => iV i
    --> i1 : Integrable (fun a => ∑ i, VE (a i) * ψ a ^ 2) volume
    have i2 := integrable_finsetSum univ fun i _ => i0 i
    --> i2 : Integrable (fun a => ∑ i, ∑ i_1 < i, WW ‖a i - a i_1‖ * ψ a ^ 2) volume
    simp only [← integral_finsetSum _ fun j _ => iW _ j]
    --> ⊢ (… + ∑ x, ∫ (a : Config 17), ∑ i < x, WW ‖a x - a i‖ * ψ a ^ 2) + … ≤ …
    rw [← integral_finsetSum _ fun i _ => iV i, ← integral_finsetSum _ fun i _ => i0 i, ← integral_const_mul, ← integral_add i1 i2, ← integral_add (i1.fun_add i2) (by fun_prop)]
    --> ⊢ ∫ (a : Config 17), ∑ i, VE (a i) * ψ a ^ 2 + ∑ i, ∑ i_1 < i, WW ‖a i - a i_1‖ * ψ a ^ 2 + … * ψ a ^ 2 ≤ …
    refine integral_mono_ae ((i1.fun_add i2).fun_add (by fun_prop)) (wP.mul_rapid (by fun_prop)).integrable ?_
    --> ⊢ (fun a => …) ≤ᵐ[volume] fun x => states.potential x * ψ x ^ 2
    filter_upwards [ae_distinct] with x hx
    --> x : Config 17;  hx : ∀ (i j : Fin 17), i ≠ j → x i ≠ x j
    --> ⊢ ∑ i, VE (x i) * ψ x ^ 2 + ∑ i, ∑ i_1 < i, WW ‖x i - x i_1‖ * ψ x ^ 2 + … * ψ x ^ 2 ≤ states.potential x * ψ x ^ 2
    simp only [← sum_mul, ← add_mul]; refine mul_le_mul_of_nonneg_right ?_ (sq_nonneg _)
    --> ⊢ ∑ i, VE (x i) + ∑ i, ∑ i_1 < i, WW ‖x i - x i_1‖ + … ≤ states.potential x
    have a := ons x
    --> a : ∑ i, (∑ a ∈ range 4, HH a (x i) - (∑ j ∈ range kn, |kcd j|) / 2) - EH / 2 ≤ ∑ i, ∑ j < i, KK ‖x i - x j‖
    have b : ∑ i, ∑ j ∈ Iio i, (WW ‖x i - x j‖ + KK ‖x i - x j‖ - de) ≤ ∑ i, ∑ j ∈ Iio i, 1/‖x i - x j‖ := sum_le_sum fun i _ => sum_le_sum fun j hj => by
      --> i : Fin 17;  x✝ : i ∈ univ;  j : Fin 17;  hj : j ∈ Iio i
      --> ⊢ WW ‖x i - x j‖ + KK ‖x i - x j‖ - de ≤ 1 / ‖x i - x j‖
      have := g_le p (norm_sub_pos_iff.2 (hx i j (mem_Iio.1 hj).ne'))
      --> this : GS gn gc (fun j => |gtd j|) ‖x i - x j‖ ≤ 1 / ‖x i - x j‖
      have k : WW ‖x i - x j‖ = _ := GS_app gn (kn+1) Numerics.gc (fun j => if j < kn then -|kcd j| else de) (fun j => |gtd j|) (fun j => if j < kn then |ktd j| else 0) _
      --> k : WW ‖x i - x j‖ = GS gn gc (fun j => |gtd j|) ‖x i - x j‖ + GS (kn + 1) (fun j => if j < kn then -|kcd j| else de) (fun j => if j < kn then |ktd j| else 0) ‖x i - x j‖
      rw [GS_c, GS_neg] at k; unfold KK; /-> k : WW ‖x i - x j‖ = … + (-GS kn (fun j => |kcd j|) (fun j => |ktd j|) ‖x i - x j‖ + de)  ⊢ WW ‖x i - x j‖ + GS kn (fun j => |kcd j|) (fun j => |ktd j|) ‖x i - x j‖ - de ≤ 1 / ‖x i - x j‖ -/ linarith
    have c : ∑ i : Fin 17, ∑ j ∈ Iio i, de = 136*de := by simp only [sum_const, ← sum_smul, Fin.card_Iio]; rw [show ∑ i : Fin 17, (i:ℕ) = 136 by decide]; /-> ⊢ 136 • de = 136 * de -/ simp
    change _ ≤ coulomb nuclei x + nuclearRepulsion nuclei
    --> ⊢ … ≤ coulomb nuclei x + nuclearRepulsion nuclei
    simp only [coulomb, nuc_sum, nrep, VE, sum_sub_distrib, sum_add_distrib, c] at a b ⊢
    --> a : ∑ x_1, ∑ a ∈ range 4, HH a (x x_1) - ∑ x, (∑ j ∈ range kn, |kcd j|) / 2 - EH / 2 ≤ ∑ i, ∑ j < i, KK ‖x i - x j‖
    --> b : ∑ x_1, ∑ x_2 < x_1, WW ‖x x_1 - x x_2‖ + ∑ x_1, ∑ x_2 < x_1, KK ‖x x_1 - x x_2‖ - 136 * de ≤ ∑ i, ∑ j < i, 1 / ‖x i - x j‖
    --> ⊢ ∑ x_1, ∑ x_2 ∈ range 4, HH x_2 (x x_1) - ∑ x_1, ∑ x_2 ∈ range 4, ZZ x_2 / ‖x x_1 - ax (RR x_2)‖ + ∑ i, ∑ i_1 < i, WW ‖x i - x i_1‖ + … ≤ ∑ x_1, ∑ j < x_1, 1 / ‖x x_1 - x j‖ - ∑ x_1, ∑ a ∈ range 4, ZZ a / ‖x x_1 - ax (RR a)‖ + NRep
    simp only [sum_const, card_univ, Fintype.card_fin, nsmul_eq_mul] at a; push_cast at a; /-> a : ∑ x_1, ∑ a ∈ range 4, HH a (x x_1) - 17 * ((∑ j ∈ range kn, |kcd j|) / 2) - EH / 2 ≤ ∑ i, ∑ j < i, KK ‖x i - x j‖ -/ linarith
  rw [energy_eq wP hψ.trial, LOW]; simp only [show ∀ i, states.mass i = 1 from fun _ => rfl, mul_one]
  --> ⊢ NRep - 2 * XC - cst - EH / 2 - 17 * ((∑ j ∈ range kn, |kcd j|) / 2 + sig + ∑ a ∈ range 4, kap a) - 136 * de ≤ ∑ x, (∫ (x_1 : Config 17), gradSqOf x ψ x_1) / 2 + ∫ (x : Fin 17 → Space), states.potential x * ψ x ^ 2
  rw [n] at V; push_cast at O; /-> O : -(17 * ((sig + ∑ a ∈ range 4, kap a) * 1)) ≤ …;  V : ((∑ i, ∫ (x : Fin 17 → Space), VE (x i) * ψ x ^ 2) + ∑ i, ∑ j < i, ∫ (x : Fin 17 → Space), WW ‖x i - x j‖ * ψ x ^ 2) + (NRep - EH / 2 - 17 * ((∑ j ∈ range kn, |kcd j|) / 2) - 136 * de) * 1 ≤ ∫ (x : Fin 17 → Space), states.potential x * ψ x ^ 2 -/ linarith
end W
end
end

-- Module Basu
def Basu.Facts : Prop :=
  (∀ «m» : ℕ, «m» < (4 : ℕ) → (∀ «i» : ℕ, «i» < (Numerics.«umk» «m») → ((0 : ℝ) < (Numerics.«oW» «m» «i» «i»)))) ∧
  (∀ «p» : ℕ, «p» < (Numerics.«uM») → (((Numerics.«urm» (Numerics.«urad» «p»)) = (Numerics.«am» (Numerics.«uok» «p»))) ∧ ((Numerics.«uri» (Numerics.«urad» «p»)) < (Numerics.«umk» (Numerics.«am» (Numerics.«uok» «p»)))))) ∧
  (∀ «p» : ℕ, «p» < (Numerics.«uM») → (∀ «q» : ℕ, «q» < (Numerics.«uM») → (((Numerics.«uok» «p») ≠ (Numerics.«uok» «q»)) ∨ (((Numerics.«uri» (Numerics.«urad» «p»)) ≠ (Numerics.«uri» (Numerics.«urad» «q»))) ∨ («p» = «q»))))) ∧
  True
section
lemma W.upa_pos (i) : 0 < Numerics.upa i := lt_max_of_lt_right (by norm_num)
end

-- Module Eriu
def Eriu.Facts : Prop :=
  (∀ «d» : ℕ, «d» < (7 : ℕ) → (∀ «u» : ℕ, «u» < (Numerics.«un0» «d») → (((Numerics.«uce» «d» (Numerics.«uec» «d» «u»)) = ((Numerics.«upa» (Numerics.«ua0» «d» «u»)) + (Numerics.«upa» (Numerics.«ub0» «d» «u»)))) ∧ ((Numerics.«ucn» «d» (Numerics.«uec» «d» «u»)) = … (the rest restates the numerics in Lean)
section
noncomputable section
namespace W
open QM Numerics Finset Real
local notation "cj" => starRingEnd ℂ
lemma ut_pos : ∀ j < unt, 0 ≤ ut j := fun _ _ => abs_nonneg _
lemma upp (a b) : 0 < upa a + upa b := add_pos (upa_pos _) (upa_pos _)
lemma uX_eq (d u v) : uX d u v = uXf d u v := by
  unfold uX; /-> ⊢ (if d = 0 then uXt0 u v else if d = 1 then uXt1 u v else if d = 2 then uXt2 u v else if d = 3 then uXt3 u v else if d = 4 then uXt4 u v else if d = 5 then uXt5 u v else if d = 6 then uXt6 u v else uXf d u v) = uXf d u v -/ split_ifs <;> subst_vars <;> rfl
lemma uA0_eq (d u v) : uA0 d u v = uA0f d u v := by
  unfold uA0; /-> ⊢ (if d = 0 then uA0t0 u v else if d = 1 then uA0t1 u v else if d = 2 then uA0t2 u v else if d = 3 then uA0t3 u v else if d = 4 then uA0t4 u v else if d = 5 then uA0t5 u v else if d = 6 then uA0t6 u v else uA0f d u v) = uA0f d u v -/ split_ifs <;> subst_vars <;> rfl
lemma uA1_eq (d u v) : uA1 d u v = uA1f d u v := by
  unfold uA1; split_ifs <;> subst_vars <;> rfl
lemma uA2_eq (d u v) : uA2 d u v = uA2f d u v := by
  unfold uA2; split_ifs <;> subst_vars <;> rfl
lemma uA3_eq (d u v) : uA3 d u v = uA3f d u v := by
  unfold uA3; split_ifs <;> subst_vars <;> rfl
lemma uA4_eq (d u v) : uA4 d u v = uA4f d u v := by
  unfold uA4; split_ifs <;> subst_vars <;> rfl
def uJ (a b c d i j k l : ℕ) : ℝ := kab (upa i) (upc i) (upa j) (upc j) * kab (upa k) (upc k) (upa l) (upc l) *
  JJ unt uw ut a b c d (upa i + upa j) (cen (upa i) (upc i) (upa j) (upc j)) (upa k + upa l) (cen (upa k) (upc k) (upa l) (upc l))
def uE (d i j k l : ℕ) := uJ ((upm i + upm j - d)/2+d) ((upm i + upm j - d)/2) ((upm k + upm l - d)/2) ((upm k + upm l - d)/2+d) i j k l
lemma uE_sw (d i j k l) : uE d i j k l = uE d k l i j := by
  unfold uE uJ; rw [JJ_sw ut_pos _ _ _ _ (upp ..) (upp ..), JJ_cj ut_pos _ _ _ _ (upp ..) (upp ..)]; ring
lemma uE_l (d i j k l) : uE d i j k l = uE d j i k l := by
  have a (a A b B) : kab a A b B = kab b B a A := by unfold kab; congr 1; ring
  have b (a A b B) : cen a A b B = cen b B a A := by unfold cen; ring
  unfold uE uJ; rw [a, b, add_comm (upa i), add_comm (upm i)]
lemma uE_r (d i j k l) : uE d i j k l = uE d i j l k := by rw [uE_sw, uE_l, uE_sw]
def uT (i j : ℕ) (F : ℕ → ℕ → ℝ) := ∑ l ∈ range (urn j), uC j l * ∑ k ∈ range (urn i), uC i k * F (uro i+k) (uro j+l)
def uchi (p : ℕ) (x : Space) : ℂ := ∑ k ∈ range (urn (urad p)), uC (urad p) k * pg (uok p-8) (8-uok p) (upa (uro (urad p)+k)) (upc (uro (urad p)+k)) x
def uorb (p : ℕ) (x : Space) : ℝ := ∑ k ∈ range (urn (urad p)), uC (urad p) k * eg (uok p) (upa (uro (urad p)+k)) (upc (uro (urad p)+k)) x
@[fun_prop] lemma uorb_t (p) : Trial (uorb p) := .sum _ fun k _ => (eg_t (upa_pos _) _ _).const_mul _
lemma uorb_cs (p x) : uorb p x = cs (uchi p x) := by
  simp only [uorb, cs, uchi, Complex.re_sum, Complex.im_sum, ← sum_add_distrib]; congr! 1
  --> a✝ : x✝ ∈ range (urn (urad p))
  --> ⊢ uC (urad p) x✝ * eg (uok p) (upa (uro (urad p) + x✝)) (upc (uro (urad p) + x✝)) x = (↑(uC (urad p) x✝) * pg (uok p - 8) (8 - uok p) (upa (uro (urad p) + x✝)) (upc (uro (urad p) + x✝)) x).re + (↑(uC (urad p) x✝) * pg (uok p - 8) (8 - uok p) (upa (uro (urad p) + x✝)) (upc (uro (urad p) + x✝)) x).im
  simp [eg, pg, Ek, cs, Wk]; /-> ⊢ uC (urad p) x✝ * (((mo (uok p - 8) (8 - uok p) x).re + (mo (uok p - 8) (8 - uok p) x).im) * gs (upa (uro (urad p) + x✝)) (upc (uro (urad p) + x✝)) x) = uC (urad p) x✝ * ((mo (uok p - 8) (8 - uok p) x).re * gs (upa (uro (urad p) + x✝)) (upc (uro (urad p) + x✝)) x) + uC (urad p) x✝ * ((mo (uok p - 8) (8 - uok p) x).im * gs (upa (uro (urad p) + x✝)) (upc (uro (urad p) + x✝)) x) -/ ring
lemma uden (p r) : (fun x => cj (uchi p x) * uchi r x) = fun x => ∑ k ∈ range (urn (urad r)) ×ˢ range (urn (urad p)),
    ((uC (urad r) k.1 * uC (urad p) k.2 * kab (upa (uro (urad p)+k.2)) (upc (uro (urad p)+k.2)) (upa (uro (urad r)+k.1)) (upc (uro (urad r)+k.1)) : ℝ) : ℂ) *
    pg (8-uok p+(uok r-8)) (uok p-8+(8-uok r)) (upa (uro (urad p)+k.2) + upa (uro (urad r)+k.1)) (cen (upa (uro (urad p)+k.2)) (upc (uro (urad p)+k.2)) (upa (uro (urad r)+k.1)) (upc (uro (urad r)+k.1))) x := by
  ext x; rw [mul_comm, uchi, uchi, map_sum, sum_mul_sum, sum_product]; congr! 2 with l _ k
  --> x : Space;  l : ℕ;  a✝¹ : l ∈ range (urn (urad r));  k : ℕ;  a✝ : k ∈ range (urn (urad p))  ⊢ (long)
  have := congrArg Complex.ofReal (gs_mul (upp (uro (urad p)+k) (uro (urad r)+l)) (upc (uro (urad p)+k)) (upc (uro (urad r)+l)) x)
  --> this : ↑(gs (upa (uro (urad p) + k)) (upc (uro (urad p) + k)) x * gs (upa (uro (urad r) + l)) (upc (uro (urad r) + l)) x) = ↑(kab (upa (uro (urad p) + k)) (upc (uro (urad p) + k)) (upa (uro (urad r) + l)) (upc (uro (urad r) + l)) * gs (upa (uro (urad p) + k) + upa (uro (urad r) + l)) (cen (upa (uro (urad p) + k)) (upc (uro (urad p) + k)) (upa (uro (urad r) + l)) (upc (uro (urad r) + l))) x)
  --> ⊢ (long)
  simp only [pg, map_mul, mo_cj, Complex.conj_ofReal, ← mo_mul, Complex.ofReal_mul] at this ⊢
  --> this : ↑(gs (upa (uro (urad p) + k)) (upc (uro (urad p) + k)) x) * ↑(gs (upa (uro (urad r) + l)) (upc (uro (urad r) + l)) x) = ↑(kab (upa (uro (urad p) + k)) (upc (uro (urad p) + k)) (upa (uro (urad r) + l)) (upc (uro (urad r) + l))) * ↑(gs … … x)
  --> ⊢ (long)
  linear_combination uC (urad r) l * uC (urad p) k * mo (8-uok p) (uok p-8) x * mo (uok r-8) (8-uok r) x * this
lemma uden_int (p r) : Integrable fun x => cj (uchi p x) * uchi r x := by
  rw [uden]; exact integrable_finsetSum _ fun k _ => (pg_int _ _ (upp ..) _).const_mul _
variable (h : Eriu.Facts)
include h
lemma ubf {p} (hp : p < uM) : ub p < uM ∧ ub (ub p) = p ∧ uok (ub p) + uok p = 16 ∧ urad (ub p) = urad p ∧ am (uok p) ≤ 3 := by
  have := h.2.2.2.2.1 p hp; /-> this : ub p < uM ∧ ub (ub p) = p ∧ uok (ub p) + uok p = 16 ∧ urad (ub p) = urad p ∧ am (uok p) ≤ 3 -/ tauto
lemma ubb (p) : ub (ub p) = p := by
  by_cases hp : p < uM
  --> hp : p < uM
  · exact (ubf h hp).2.1
  --> hp : ¬p < uM
  · simp [ub, hp]
lemma uchi_b {p} (hp : p < uM) (x) : uchi (ub p) x = cj (uchi p x) := by
  obtain ⟨-, -, a, b, -⟩ := ubf h hp
  --> a : uok (ub p) + uok p = 16;  b : urad (ub p) = urad p
  simp only [uchi, b, map_sum, map_mul, pg, mo_cj, Complex.conj_ofReal]
  --> ⊢ ∑ x_1 ∈ range (urn (urad p)), ↑(uC (urad p) x_1) * (mo (uok (ub p) - 8) (8 - uok (ub p)) x * ↑(gs (upa (uro (urad p) + x_1)) (upc (uro (urad p) + x_1)) x)) = ∑ x_1 ∈ range (urn (urad p)), ↑(uC (urad p) x_1) * (mo (8 - uok p) (uok p - 8) x * ↑(gs (upa (uro (urad p) + x_1)) (upc (uro (urad p) + x_1)) x))
  rw [show uok (ub p)-8 = 8-uok p by omega, show 8-uok (ub p) = uok p-8 by omega]
lemma uAs_eq {d u v} (hd : d < 7) (hu : u < un0 d) (hv : v < un0 d) : uAs d u v = uE d (ua0 d u) (ub0 d u) (ua0 d v) (ub0 d v) := by
  have k {u v} (hu : u < un0 d) (hv : v < un0 d) (l : uec d v ≤ uec d u) : uA0 d u v = uE d (ua0 d u) (ub0 d u) (ua0 d v) (ub0 d v) := by
    rw [uA0_eq, uA0f, if_pos l, uE, uJ, JJ, if_pos (by omega), ue]
    congr 1; refine sum_congr rfl fun j hj => ?_
    --> j : ℕ;  hj : j ∈ range unt  ⊢ (long)
    have hj := mem_range.1 hj
    --> hj : j < unt  ⊢ (long)
    simp only [uX_eq, uXf, if_neg (show ¬ uec d u+1 ≤ uec d v by omega), Nat.add_sub_cancel, Nat.add_mul_div_left _ _ (Nat.zero_lt_of_lt hj), Nat.div_eq_of_lt hj, zero_add, Nat.add_mul_mod_self_left, Nat.mod_eq_of_lt hj, if_pos l, h.1 d hd u hu, h.1 d hd v hv, uP]
  unfold uAs; split_ifs with l
  --> l : uec d v ≤ uec d u  ⊢ uA0 d u v = uE d (ua0 d u) (ub0 d u) (ua0 d v) (ub0 d v)
  · exact k hu hv l
  --> l : ¬uec d v ≤ uec d u  ⊢ uA0 d v u = uE d (ua0 d u) (ub0 d u) (ua0 d v) (ub0 d v)
  · rw [k hv hu (by omega), uE_sw]
lemma udl {p r} (hp : p < uM) (hr : r < uM) : ud p r < 7 := by
  have a := (ubf h hp).2.2.2.2; have b := (ubf h hr).2.2.2.2
  --> a : am (uok p) ≤ 3;  b : am (uok r) ≤ 3
  unfold am at a b; unfold ud; /-> a : uok p - 8 + (8 - uok p) ≤ 3;  b : uok r - 8 + (8 - uok r) ≤ 3  ⊢ uok p - uok r + (uok r - uok p) < 7 -/ omega
lemma uhalf {p r d} (hp : p < uM) (hr : r < uM) (e : ud p r = d) (R : ℕ → ℝ) (F : ℕ → ℕ → ℝ) (sy : ∀ i j, F i j = F j i) (hR : ∀ u < un0 d, R u = F (ua0 d u) (ub0 d u)) :
    (fun v => ∑ l ∈ range (urn (ub2 d v)), uC (ub2 d v) l * (fun w => ∑ k ∈ range (urn (ua1 d w)), uC (ua1 d w) k * R (uid0 d (ub1 d w) (uro (ua1 d w)+k))) (uid1 d (ua2 d v) (uro (ub2 d v)+l))) (uid2 d (urad p) (urad r)) = uT (urad p) (urad r) F := by
  have hd := udl h hp hr
  --> hd : ud p r < 7
  have a := h.2.2.1 p hp r hr
  --> a : uz2 p r < un2 (ud p r) ∧ (ua2 (ud p r) (uz2 p r) = urad p ∧ ub2 (ud p r) (uz2 p r) = urad r ∨ ub2 (ud p r) (uz2 p r) = urad p ∧ ua2 (ud p r) (uz2 p r) = urad r)
  rw [uz2, e] at a; rw [e] at hd
  --> hd : d < 7
  --> a : uid2 d (urad p) (urad r) < un2 d ∧ (ua2 d (uid2 d (urad p) (urad r)) = urad p ∧ ub2 d (uid2 d (urad p) (urad r)) = urad r ∨ ub2 d (uid2 d (urad p) (urad r)) = urad p ∧ ua2 d (uid2 d (urad p) (urad r)) = urad r)
  generalize uid2 d (urad p) (urad r) = v at *
  --> v : ℕ;  a : v < un2 d ∧ (ua2 d v = urad p ∧ ub2 d v = urad r ∨ ub2 d v = urad p ∧ ua2 d v = urad r)
  --> ⊢ … v = uT (urad p) (urad r) F
  trans uT (ua2 d v) (ub2 d v) F
  --> ⊢ … = uT (ua2 d v) (ub2 d v) F
  · refine sum_congr rfl fun l hl => ?_
    --> l : ℕ;  hl : l ∈ range (urn (ub2 d v))
    --> ⊢ … = uC (ub2 d v) l * ∑ k ∈ range (urn (ua2 d v)), uC (ua2 d v) k * F (uro (ua2 d v) + k) (uro (ub2 d v) + l)
    have b := h.2.1 d hd v a.1 l (mem_range.1 hl)
    --> b : ua1 d (uid1 d (ua2 d v) (uro (ub2 d v) + l)) = ua2 d v ∧ ub1 d (uid1 d (ua2 d v) (uro (ub2 d v) + l)) = uro (ub2 d v) + l ∧ ∀ k < urn (ua2 d v), uz0 d v k l < un0 d ∧ (ua0 d (uz0 d v k l) = uro (ua2 d v) + k ∧ ub0 d (uz0 d v k l) = uro (ub2 d v) + l ∨ ub0 d (uz0 d v k l) = uro (ua2 d v) + k ∧ ua0 d (uz0 d v k l) = uro (ub2 d v) + l)
    try simp only [and_assoc] at b
    simp only [b.1, b.2.1]; congr 1; refine sum_congr rfl fun k hk => ?_
    --> k : ℕ;  hk : k ∈ range (urn (ua2 d v))
    --> ⊢ uC (ua2 d v) k * R (uid0 d (uro (ub2 d v) + l) (uro (ua2 d v) + k)) = …
    obtain ⟨c, e | e⟩ := b.2.2 k (mem_range.1 hk) <;> rw [← uz0, hR _ c, e.1, e.2]
    --> c : uz0 d v k l < un0 d
    --> e : ub0 d (uz0 d v k l) = uro (ua2 d v) + k ∧ ua0 d (uz0 d v k l) = uro (ub2 d v) + l
    --> ⊢ uC (ua2 d v) k * F (uro (ub2 d v) + l) (uro (ua2 d v) + k) = …
    rw [sy]
  --> ⊢ uT (ua2 d v) (ub2 d v) F = uT (urad p) (urad r) F
  rcases a.2 with e | e <;> rw [e.1, e.2]
  --> e : ub2 d v = urad p ∧ ua2 d v = urad r  ⊢ uT (urad r) (urad p) F = uT (urad p) (urad r) F
  simp only [uT, mul_sum]; rw [sum_comm]; congr! 2; rw [sy]; /-> a✝¹ : x✝¹ ∈ range (urn (urad r));  a✝ : x✝ ∈ range (urn (urad p))  ⊢ uC (urad p) x✝ * (uC (urad r) x✝¹ * F (uro (urad p) + x✝) (uro (urad r) + x✝¹)) = uC (urad r) x✝¹ * (uC (urad p) x✝ * F (uro (urad p) + x✝) (uro (urad r) + x✝¹)) -/ ring
theorem ueri {p q r s} (hp : p < uM) (hq : q < uM) (hr : r < uM) (hs : s < uM) :
    II (GS unt uw ut) (fun x => cj (uchi p x) * uchi r x) (fun x => cj (uchi q x) * uchi s x) = uS p q r s := by
  rw [uden, uden, II_sum (bd_GS ut_pos) _ _ _ _ (fun _ _ => pg_int _ _ (upp ..) _) (fun _ _ => pg_int _ _ (upp ..) _)]
  simp only [II_G ut_pos _ _ _ _ (upp ..) (upp ..), ← Complex.ofReal_mul, ← Complex.ofReal_sum]
  congr 1; unfold uS; split_ifs with e
  swap
  --> e : ¬uok p + uok q = uok r + uok s  ⊢ (long)
  · refine sum_eq_zero fun _ _ => sum_eq_zero fun _ _ => ?_
    --> x✝³ : ℕ × ℕ;  x✝² : x✝³ ∈ range (urn (urad r)) ×ˢ range (urn (urad p));  x✝¹ : ℕ × ℕ
    --> x✝ : x✝¹ ∈ range (urn (urad s)) ×ˢ range (urn (urad q))  ⊢ (long)
    rw [JJ, if_neg (by omega), mul_zero]
  --> e : uok p + uok q = uok r + uok s  ⊢ (long)
  have := uhalf h hp hr rfl (fun u => uA2 (ud p r) u (uid2 (ud p r) (urad q) (urad s))) (fun i j => uT (urad q) (urad s) (uE (ud p r) i j))
    (fun i j => by simp only [uT, uE_l _ i j]) (fun u hu => by
      --> u : ℕ;  hu : u < un0 (ud p r)
      --> ⊢ uA2 (ud p r) u (uid2 (ud p r) (urad q) (urad s)) = uT (urad q) (urad s) (uE (ud p r) (ua0 (ud p r) u) (ub0 (ud p r) u))
      simp only [uA2_eq, uA2f, uA1_eq, uA1f]
      exact uhalf h hq hs (by unfold ud; omega) (uAs (ud p r) u) _ (uE_r _ _ _) fun v hv => uAs_eq h (udl h hp hr) hu hv)
  --> this : (fun v => ∑ l ∈ range (urn (ub2 (ud p r) v)), uC (ub2 (ud p r) v) l * (fun w => ∑ k ∈ range (urn (ua1 (ud p r) w)), uC (ua1 (ud p r) w) k * uA2 (ud p r) (uid0 (ud p r) (ub1 (ud p r) w) (uro (ua1 (ud p r) w) + k)) (uid2 (ud p r) (urad q) (urad s))) (uid1 (ud p r) (ua2 (ud p r) v) (uro (ub2 (ud p r) v) + l))) (uid2 (ud p r) (urad p) (urad r)) = uT (urad p) (urad r) fun i j => uT (urad q) (urad s) (uE (ud p r) i j)
  --> ⊢ (long)
  simp only [uA4_eq, uA4f, uA3_eq, uA3f]; refine Eq.trans ?_ this.symm
  simp only [uT, sum_product, mul_sum]
  refine sum_congr rfl fun j hj => sum_congr rfl fun i hi => sum_congr rfl fun l hl => sum_congr rfl fun k hk => ?_
  --> j : ℕ;  hj : j ∈ range (urn (urad r));  i : ℕ;  hi : i ∈ range (urn (urad p));  l : ℕ
  --> hl : l ∈ range (urn (urad s));  k : ℕ;  hk : k ∈ range (urn (urad q))  ⊢ (long)
  rw [mem_range] at hi hj hk hl
  --> hj : j < urn (urad r);  hi : i < urn (urad p);  hl : l < urn (urad s);  hk : k < urn (urad q)
  --> ⊢ (long)
  have m := h.2.2.2.1
  --> m : ∀ p < uM, ∀ k < urn (urad p), upm (uro (urad p) + k) = am (uok p)  ⊢ (long)
  have J {a b : ℝ} (ha : 0 < a) (hb : 0 < b) (A B) : JJ unt uw ut (8-uok p+(uok r-8)) (uok p-8+(8-uok r)) (8-uok q+(uok s-8)) (uok q-8+(8-uok s)) a A b B =
      JJ unt uw ut ((am (uok p)+am (uok r)-ud p r)/2+ud p r) ((am (uok p)+am (uok r)-ud p r)/2) ((am (uok q)+am (uok s)-ud p r)/2) ((am (uok q)+am (uok s)-ud p r)/2+ud p r) a A b B := by
    clear this m; unfold am ud
    rcases le_total (uok p) (uok r) with l | l
    --> hl : l✝ < urn (urad s);  l : uok p ≤ uok r  ⊢ (long)
    · congr 1 <;> omega
    --> hl : l✝ < urn (urad s);  l : uok r ≤ uok p  ⊢ (long)
    · rw [JJ_cj ut_pos _ _ _ _ ha hb]; congr 1 <;> omega
  rw [uE, m p hp i hi, m r hr j hj, m q hq k hk, m s hs l hl, uJ, J (upp ..) (upp ..)]; ring
end W
end
end

-- Module Orb
def Orb.Facts : Prop :=
  (∀ «a» : ℕ, «a» < (1 : ℕ) → (∀ «i» : ℕ, «i» < (3600 : ℕ) → ((0 : ℝ) ≤ ((Numerics.«wuP» «a» (Numerics.«msh» «i») (Numerics.«msh» («i» + (1 : ℕ))) (0 : ℕ)) + (∑ «k» ∈ Finset.range (8 : ℕ), (min (0 : ℝ) (Numerics.«wuP» «a» (Numerics.«msh» «i») (Numerics.«msh» («i» + (1 : ℕ))) («k» + (1 : ℕ))))))))) ∧
  True
section
noncomputable section
namespace W
open QM Numerics Finset Real
local notation "cj" => starRingEnd ℂ
def ro (p : ℕ) (x : Space) := ∑ i : Fin 2, ![nf p, nf p*sg p] i * uorb (![p, ub p] i) x
@[fun_prop] lemma ro_t (p) : Trial (ro p) := .sum _ fun _ _ => (uorb_t _).const_mul _
lemma ro_e (p x) : ro p x = nf p*(uorb p x + sg p*uorb (ub p) x) := by simp [ro]; /-> ⊢ nf p * uorb p x + nf p * sg p * uorb (ub p) x = nf p * (uorb p x + sg p * uorb (ub p) x) -/ ring
lemma eg_ov {a b : ℝ} (ha : 0 < a) (hb : 0 < b) (k l A B) : ∫ x, eg k a A x*eg l b B x = dl k l*(kab a A b B*nrm (am k) (a+b)) := by
  simpa [gs, iV, kab, mul_assoc] using int_V ha hb k l A B le_rfl 0
def vU (x : Space) := ∑ k ∈ range 4 ×ˢ range gn, -ZZ k.1/1.00002*Numerics.gc k.2*gs |gtd k.2| (RR k.1) x
lemma vU_s : Slow vU := Slow.sum _ fun _ _ => (gs_slow (abs_nonneg _) _).const_mul _
lemma eg_h {a b : ℝ} (ha : 0 < a) (hb : 0 < b) (k l A B) : form₁ vU (eg k a A) (eg l b B) = dl k l*hpf (am k) a A b B := by
  have s := eg_t ha k A; have t := eg_t hb l B
  --> s : Trial (eg k a A);  t : Trial (eg l b B)
  have E := eg_form ha k A t
  --> E : form₁ (fun x => 0) (eg k a A) (eg l b B) = ∫ (x : Space), tg k a A x * eg l b B x
  rw [form₁_eq (by fun_prop) s t] at E; simp only [zero_mul, integral_zero, add_zero] at E
  --> E : ∑ k_1, (∫ (x : Space), pd (unit k_1) (eg k a A) x * pd (unit k_1) (eg l b B) x) / 2 = …
  have T := int_T ha hb k l A B le_rfl 0
  --> T : ∫ (x : Space), gs 0 0 x * (tg k a A x * eg l b B x) = dl k l * kab a A b B * iT (am k) a A (a + b) (cen a A b B) 0 0
  simp only [gs, neg_zero, zero_mul, exp_zero, one_mul] at T
  --> T : ∫ (x : Space), tg k a A x * eg l b B x = dl k l * kab a A b B * iT (am k) a A (a + b) (cen a A b B) 0 0
  rw [form₁_eq vU_s.weight s t, E, T]; simp only [vU, sum_mul, mul_assoc _ (gs ..)]
  --> ⊢ dl k l * kab a A b B * iT (am k) a A (a + b) (cen a A b B) 0 0 + ∫ (x : Space), ∑ x_1 ∈ range 4 ×ˢ range gn, -ZZ x_1.1 / 1.00002 * gc x_1.2 * (gs |gtd x_1.2| (RR x_1.1) x * (eg k a A x * eg l b B x)) = dl k l * hpf (am k) a A b B
  rw [integral_finsetSum _ fun j _ => (slr (gs_slow (abs_nonneg _) _) (by fun_prop)).integrable.const_mul _]
  --> ⊢ … + ∑ i ∈ range 4 ×ˢ range gn, ∫ (a_1 : Space), -ZZ i.1 / 1.00002 * gc i.2 * (gs |gtd i.2| (RR i.1) a_1 * (eg k a A a_1 * eg l b B a_1)) = dl k l * hpf (am k) a A b B
  simp only [integral_const_mul, int_V ha hb _ _ _ _ (abs_nonneg _), hpf, sum_product, mul_add, mul_sum]; congr 1
  --> ⊢ … = dl k l * (kab a A b B * iT (am k) a A (a + b) (cen a A b B) 0 0)
  · ring
  --> ⊢ ∑ x ∈ range 4, ∑ x_1 ∈ range gn, -ZZ x / 1.00002 * gc x_1 * (dl k l * kab a A b B * iV (am k) (a + b) (cen a A b B) |gtd x_1| (RR x)) = ∑ x ∈ range 4, ∑ i ∈ range gn, dl k l * (kab a A b B * (-ZZ x / 1.00002 * gc i * iV (am k) (a + b) (cen a A b B) |gtd i| (RR x)))
  · exact sum_congr rfl fun _ _ => sum_congr rfl fun _ _ => by ring
lemma chi_R (p θ x) : uchi p (aboutZ θ x) = Complex.exp ((((uok p : ℝ)-8)*θ : ℝ)*Complex.I) * uchi p x := by
  have w : ww (aboutZ θ x) = Complex.exp (θ*Complex.I)*ww x := by apply Complex.ext <;> simp [ww, aboutZ]; /-> ⊢ sin θ * x.ofLp 0 + cos θ * x.ofLp 1 = cos θ * x.ofLp 1 + sin θ * x.ofLp 0 -/ ring
  have g (a c) : gs a c (aboutZ θ x) = gs a c x := by simp only [gs, nax, w]; /-> ⊢ rexp (-a * (‖Complex.exp (↑θ * Complex.I) * ww x‖ ^ 2 + ((aboutZ θ x).ofLp 2 - c) ^ 2)) = rexp (-a * (‖ww x‖ ^ 2 + (x.ofLp 2 - c) ^ 2)) -/ simp [aboutZ]
  have k : (uok p : ℝ)-8 = (uok p-8 : ℕ) - (8-uok p : ℕ) := by rw [sub_eq_sub_iff_add_eq_add]; norm_cast; /-> ⊢ uok p + (8 - uok p) = uok p - 8 + 8 -/ omega
  have e : Complex.exp ((((uok p : ℝ)-8)*θ : ℝ)*Complex.I) = Complex.exp (θ*Complex.I)^(uok p-8) * cj (Complex.exp (θ*Complex.I))^(8-uok p) := by
    rw [k, ← Complex.exp_conj, ← Complex.exp_nat_mul, ← Complex.exp_nat_mul, ← Complex.exp_add]; congr 1; simp; /-> ⊢ (↑(uok p - 8) - ↑(8 - uok p)) * ↑θ * Complex.I = ↑(uok p - 8) * (↑θ * Complex.I) + -(↑(8 - uok p) * (↑θ * Complex.I)) -/ ring
  simp only [e, uchi, pg, mo, w, g, mul_sum, map_mul]; congr! 1; /-> a✝ : x✝ ∈ range (urn (urad p))  ⊢ (long) -/ ring
lemma chi_F (p) (x : Space) : uchi p !₂[x 0, -x 1, x 2] = cj (uchi p x) := by
  have w : ww !₂[x 0, -x 1, x 2] = cj (ww x) := rfl
  have g (a c) : gs a c !₂[x 0, -x 1, x 2] = gs a c x := by simp only [gs, nax, w]; /-> ⊢ rexp (-a * (‖cj (ww x)‖ ^ 2 + (![x.ofLp 0, -x.ofLp 1, x.ofLp 2] 2 - c) ^ 2)) = rexp (-a * (‖ww x‖ ^ 2 + (x.ofLp 2 - c) ^ 2)) -/ simp
  simp [uchi, pg, mo, w, g]
variable (b : Basu.Facts) (e : Eriu.Facts) {p q r s : ℕ} (hp : p < uM) (hq : q < uM)
include e hp
lemma ro_F (x : Space) : ro p !₂[x 0, -x 1, x 2] = sg p*ro p x := by
  simp only [ro_e, uorb_cs, uchi_b e hp, chi_F, sg]; /-> ⊢ nf p * (cs (cj (uchi p x)) + (if 8 ≤ uok p then 1 else -1) * cs (cj (cj (uchi p x)))) = (if 8 ≤ uok p then 1 else -1) * (nf p * (cs (uchi p x) + (if 8 ≤ uok p then 1 else -1) * cs (cj (uchi p x)))) -/ split_ifs <;> simp [cs, -mul_eq_mul_left_iff] <;> ring
lemma ro_R (x θ) : HasDerivAt (fun θ => ro p (aboutZ θ x)) (((uok p : ℝ)-8)*ro (ub p) (aboutZ θ x)) θ := by
  have d (q) : HasDerivAt (fun θ => uorb q (aboutZ θ x)) (((uok q : ℝ)-8)*cs (cj (uchi q (aboutZ θ x)))) θ := by
    simp only [uorb_cs, chi_R]; generalize (uok q : ℝ)-8 = m
    --> m : ℝ
    --> ⊢ HasDerivAt (fun θ => cs (Complex.exp (↑(m * θ) * Complex.I) * uchi q x)) (m * cs (cj (Complex.exp (↑(m * θ) * Complex.I) * uchi q x))) θ
    simp only [cs, Complex.conj_re, Complex.conj_im, Complex.mul_re, Complex.mul_im, Complex.exp_ofReal_mul_I_re, Complex.exp_ofReal_mul_I_im]
    --> ⊢ HasDerivAt (fun θ => cos (m * θ) * (uchi q x).re - sin (m * θ) * (uchi q x).im + (cos (m * θ) * (uchi q x).im + sin (m * θ) * (uchi q x).re)) (m * (cos (m * θ) * (uchi q x).re - sin (m * θ) * (uchi q x).im + -(cos (m * θ) * (uchi q x).im + sin (m * θ) * (uchi q x).re))) θ
    have c := (hasDerivAt_id' θ).const_mul m
    --> c : HasDerivAt (fun y => m * y) (m * 1) θ
    exact (((c.cos.mul_const _).fun_sub (c.sin.mul_const _)).fun_add ((c.cos.mul_const _).fun_add (c.sin.mul_const _))).congr_deriv (by ring)
  simp only [ro_e]; refine (((d p).fun_add ((d (ub p)).const_mul _)).const_mul _).congr_deriv ?_
  --> ⊢ nf p * ((↑(uok p) - 8) * cs (cj (uchi p (aboutZ θ x))) + sg p * ((↑(uok (ub p)) - 8) * cs (cj (uchi (ub p) (aboutZ θ x))))) = (↑(uok p) - 8) * (nf (ub p) * (uorb (ub p) (aboutZ θ x) + sg (ub p) * uorb (ub (ub p)) (aboutZ θ x)))
  have k := (ubf e hp).2.2.1
  --> k : uok (ub p) + uok p = 16
  have k' : (uok (ub p) : ℝ) = 16 - uok p := by rw [eq_sub_iff_add_eq]; /-> ⊢ ↑(uok (ub p)) + ↑(uok p) = 16 -/ exact_mod_cast k
  simp only [ubb e, uorb_cs, uchi_b e hp, Complex.conj_conj, k']
  --> ⊢ nf p * (… + sg p * ((16 - ↑(uok p) - 8) * cs (uchi p (aboutZ θ x)))) = (↑(uok p) - 8) * (nf (ub p) * (cs (cj (uchi p (aboutZ θ x))) + sg (ub p) * cs (uchi p (aboutZ θ x))))
  by_cases z : uok p = 8
  --> z : uok p = 8
  · rw [z]; /-> ⊢ nf p * ((↑8 - 8) * cs (cj (uchi p (aboutZ θ x))) + sg p * ((16 - ↑8 - 8) * cs (uchi p (aboutZ θ x)))) = (↑8 - 8) * … -/ norm_num
  --> z : ¬uok p = 8
  unfold nf sg; /-> ⊢ (if uok p = 8 then 1 / 2 else √2 / 2) * (… + (if 8 ≤ uok p then 1 else -1) * …) = (↑(uok p) - 8) * ((if uok (ub p) = 8 then 1 / 2 else √2 / 2) * (cs (cj (uchi p (aboutZ θ x))) + (if 8 ≤ uok (ub p) then 1 else -1) * cs (uchi p (aboutZ θ x)))) -/ split_ifs <;> first | omega | ring
def zc (p : ℕ) : ℂ := if 8 ≤ uok p then 1 else -Complex.I
lemma ro_c (x) : (ro p x : ℂ) = nf p*zc p*(uchi p x + sg p*uchi (ub p) x) := by
  simp only [ro_e, uorb_cs, uchi_b e hp, zc, sg]; /-> ⊢ ↑(nf p * (cs (uchi p x) + (if 8 ≤ uok p then 1 else -1) * cs (cj (uchi p x)))) = (↑(nf p) * if 8 ≤ uok p then 1 else -Complex.I) * (uchi p x + ↑(if 8 ≤ uok p then 1 else -1) * cj (uchi p x)) -/ split_ifs <;> apply Complex.ext <;> simp [cs] <;> ring_nf <;> simp
include hq
lemma ro_g (hr : r < uM) (hs : s < uM) : ∫ y, ∫ z, (ro p*ro q) y*(ro r*ro s) z*GS unt uw ut ‖y-z‖ = gr p q r s := by
  have B {p} (hp : p < uM) (i : Fin 2) : ![p, ub p] i < uM := by fin_cases i; /-> ⊢ ![p, ub p] ((fun i => i) ⟨0, ⋯⟩) < uM -/ exacts [hp, (ubf e hp).1]
  have d {p q} (hp : p < uM) (hq : q < uM) : (fun y => (((ro p*ro q) y : ℝ) : ℂ)) = fun y => ∑ k : Fin 2 × Fin 2, (zc p*zc q*((nf p*nf q*![sg p,1] k.1*![1,sg q] k.2 : ℝ) : ℂ))*(cj (uchi (![p, ub p] k.1) y)*uchi (![q, ub q] k.2) y) := by
    ext y; simp [Fintype.sum_prod_type, ro_c e hp, ro_c e hq, uchi_b e hp]; ring
  have I (p q) : Integrable fun y => (((ro p*ro q) y : ℝ) : ℂ) := ((ro_t p).mul_tempered (ro_t q).tempered).integrable.ofReal
  have : ((∫ y, ∫ z, (ro p*ro q) y*(ro r*ro s) z*GS unt uw ut ‖y-z‖ : ℝ) : ℂ) = II (GS unt uw ut) (fun y => ((ro p*ro q) y : ℝ)) fun y => ((ro r*ro s) y : ℝ) := by
    rw [II, Measure.volume_eq_prod, integral_prod _ ((bd_GS ut_pos).int (I p q) (I r s))]
    --> ⊢ … = ∫ (x : Space) (y : Space), ↑(GS unt uw ut ‖(x, y).1 - (x, y).2‖) * (↑((ro p * ro q) (x, y).1) * ↑((ro r * ro s) (x, y).2))
    simp only [← integral_complex_ofReal]; congr 1; ext y; congr 1; ext z; simp only [Complex.ofReal_mul]; /-> y z : Space  ⊢ ↑((ro p * ro q) y) * ↑((ro r * ro s) z) * ↑(GS unt uw ut ‖y - z‖) = ↑(GS unt uw ut ‖y - z‖) * (↑((ro p * ro q) y) * ↑((ro r * ro s) z)) -/ ring
  rw [d hp hq, d hr hs, II_sum (bd_GS ut_pos) _ _ _ _ (fun _ _ => uden_int _ _) fun _ _ => uden_int _ _] at this
  --> this : … = ∑ i, ∑ j, zc p * zc q * ↑(nf p * nf q * ![sg p, 1] i.1 * ![1, sg q] i.2) * (zc r * zc s * ↑(nf r * nf s * ![sg r, 1] j.1 * ![1, sg s] j.2)) * II (GS unt uw ut) (fun x => cj (uchi (![p, ub p] i.1) x) * uchi (![q, ub q] i.2) x) fun x => cj (uchi (![r, ub r] j.1) x) * uchi (![s, ub s] j.2) x
  simp only [ueri e (B hp _) (B hr _) (B hq _) (B hs _), mul_mul_mul_comm (zc p*zc q) (Complex.ofReal _), mul_assoc (zc p*zc q*_), ← Complex.ofReal_mul, ← mul_sum, ← Complex.ofReal_sum] at this
  --> this : … = zc p * zc q * (zc r * zc s) * ↑(∑ i, ∑ i_1, nf p * nf q * ![sg p, 1] i.1 * ![1, sg q] i.2 * (nf r * nf s * ![sg r, 1] i_1.1 * ![1, sg s] i_1.2) * uS (![p, ub p] i.1) (![r, ub r] i_1.1) (![q, ub q] i.2) (![s, ub s] i_1.2))
  have := congrArg Complex.re this
  --> this : (↑…).re = (zc p * zc q * (zc r * zc s) * …).re
  rw [Complex.ofReal_re, Complex.re_mul_ofReal] at this
  --> this : ∫ (y : Space) (z : Space), … = (zc p * zc q * (zc r * zc s)).re * ∑ i, …
  have z : (zc p*zc q*(zc r*zc s)).re = if (isn p+isn q+isn r+isn s)%2 = 1 then 0 else if isn p+isn q+isn r+isn s = 2 then -1 else 1 := by
    unfold zc isn; by_cases a : 8 ≤ uok p <;> by_cases b : 8 ≤ uok q <;> by_cases c : 8 ≤ uok r <;> by_cases d : 8 ≤ uok s <;> simp [a, b, c, d]
  rw [this, z, gr]; simp only [Fintype.sum_prod_type, Fin.sum_univ_two, Matrix.cons_val_zero, Matrix.cons_val_one, gq, ubb e]
  split_ifs <;> ring
include b
lemma uo_h : form₁ vU (uorb p) (uorb q) = he p q := by
  unfold uorb; rw [form₁_sum_sum vU_s.weight _ _ _ _ (fun _ _ => eg_t (upa_pos _) _ _) fun _ _ => eg_t (upa_pos _) _ _]
  --> ⊢ ∑ i ∈ range (urn (urad p)), ∑ j ∈ range (urn (urad q)), uC (urad p) i * form₁ vU (eg (uok p) (upa (uro (urad p) + i)) (upc (uro (urad p) + i))) (eg (uok q) (upa (uro (urad q) + j)) (upc (uro (urad q) + j))) * uC (urad q) j = he p q
  simp only [eg_h (upa_pos _) (upa_pos _), he, hpt, uro, (b.2.1 p hp).1, (b.2.1 q hq).1]
  split_ifs with k <;> simp [dl, k]
lemma ro_h : form₁ vU (ro p) (ro q) = hr p q := by
  unfold ro; rw [form₁_sum_sum vU_s.weight _ _ _ _ (fun _ _ => uorb_t _) fun _ _ => uorb_t _]
  --> ⊢ ∑ i, ∑ j, ![nf p, nf p * sg p] i * form₁ vU (uorb (![p, ub p] i)) (uorb (![q, ub q] j)) * ![nf q, nf q * sg q] j = hr p q
  simp [uo_h b e, hp, hq, (ubf e hp).1, (ubf e hq).1, hr]; /-> ⊢ nf p * he p q * nf q + nf p * he p (ub q) * (nf q * sg q) + (nf p * sg p * he (ub p) q * nf q + nf p * sg p * he (ub p) (ub q) * (nf q * sg q)) = nf p * nf q * (he p q + sg q * he p (ub q) + sg p * (he (ub p) q + sg q * he (ub p) (ub q))) -/ ring
lemma uo_o : ∫ x, uorb p x*uorb q x = if p = q then 1 else 0 := by
  by_cases k : uok p = uok q
  --> k : uok p = uok q
  · have O := orbitals_of_gramSchmidt (n := umk (am (uok p))) (M := umn (am (uok p))) (U := oU (am (uok p))) (b := fun i => eg (uok p) (upa (umo (am (uok p))+i)) (upc (umo (am (uok p))+i)))
      (fun _ _ => eg_t (upa_pos _) _ _) (oS (am (uok p))) (uC0 (am (uok p))) (oW (am (uok p))) (fun i _ j _ => by simp [eg_ov (upa_pos _) (upa_pos _), dl, oS])
      (fun _ _ _ _ => by rw [oW]) (fun _ _ => by rw [oU]) (b.1 _ (Nat.lt_succ_of_le (ubf e hp).2.2.2.2))
    --> O : Orbitals (umk (am (uok p))) (combine (umn (am (uok p))) (fun i => eg (uok p) (upa (umo (am (uok p)) + i)) (upc (umo (am (uok p)) + i))) (oU (am (uok p))))
    have := O.overlap _ (b.2.1 p hp).2 _ (k ▸ (b.2.1 q hq).2)
    --> this : ∫ (y : Space), combine (umn (am (uok p))) (fun i => eg (uok p) (upa (umo (am (uok p)) + i)) (upc (umo (am (uok p)) + i))) (oU (am (uok p))) (uri (urad p)) y * combine (umn (am (uok p))) (fun i => eg (uok p) (upa (umo (am (uok p)) + i)) (upc (umo (am (uok p)) + i))) (oU (am (uok p))) (uri (urad q)) y = if uri (urad p) = uri (urad q) then 1 else 0
    simp only [uorb, uro, urn, uC, (b.2.1 p hp).1, (b.2.1 q hq).1, ← k]
    --> ⊢ ∫ (x : Space), (∑ x_1 ∈ range (umn (am (uok p))), oU (am (uok p)) (uri (urad p)) x_1 * eg (uok p) (upa (umo (am (uok p)) + x_1)) (upc (umo (am (uok p)) + x_1)) x) * ∑ x_1 ∈ range (umn (am (uok p))), oU (am (uok p)) (uri (urad q)) x_1 * eg (uok p) (upa (umo (am (uok p)) + x_1)) (upc (umo (am (uok p)) + x_1)) x = if p = q then 1 else 0
    refine this.trans (if_congr ⟨fun z => ?_, fun z => by rw [z]⟩ rfl rfl)
    --> z : uri (urad p) = uri (urad q)  ⊢ p = q
    simpa [k, z] using b.2.2.1 p hp q hq
  --> k : ¬uok p = uok q
  · unfold uorb; rw [integral_sum_mul_sum _ _ _ _ fun _ _ _ _ => ((eg_t (upa_pos _) _ _).mul_tempered (eg_t (upa_pos _) _ _).tempered).integrable]
    --> ⊢ ∑ i ∈ range (urn (urad p)), ∑ j ∈ range (urn (urad q)), (uC (urad p) i * ∫ (x : Space), eg (uok p) (upa (uro (urad p) + i)) (upc (uro (urad p) + i)) x * eg (uok q) (upa (uro (urad q) + j)) (upc (uro (urad q) + j)) x) * uC (urad q) j = if p = q then 1 else 0
    simp [eg_ov (upa_pos _) (upa_pos _), dl, k, ne_of_apply_ne _ k]
lemma ro_o : ∫ x, ro p x*ro q x = if p = q then 1 else 0 := by
  unfold ro; rw [integral_sum_mul_sum _ _ _ _ fun _ _ _ _ => ((uorb_t _).mul_tempered (uorb_t _).tempered).integrable]
  --> ⊢ ∑ i, ∑ j, (![nf p, nf p * sg p] i * ∫ (x : Space), uorb (![p, ub p] i) x * uorb (![q, ub q] j) x) * ![nf q, nf q * sg q] j = if p = q then 1 else 0
  obtain ⟨p1, p2, p3, p4, -⟩ := ubf e hp; obtain ⟨q1, q2, q3, -⟩ := ubf e hq
  --> p1 : ub p < uM;  p2 : ub (ub p) = p;  p3 : uok (ub p) + uok p = 16;  p4 : urad (ub p) = urad p
  --> q1 : ub q < uM;  q2 : ub (ub q) = q;  q3 : uok (ub q) + uok q = 16
  have := b.2.2.1 p hp _ p1
  --> this : uok p ≠ uok (ub p) ∨ uri (urad p) ≠ uri (urad (ub p)) ∨ p = ub p
  rw [p4] at this
  --> this : uok p ≠ uok (ub p) ∨ uri (urad p) ≠ uri (urad p) ∨ p = ub p
  simp (disch := assumption) only [Fin.sum_univ_two, Matrix.cons_val_zero, Matrix.cons_val_one, uo_o b e]
  --> ⊢ (nf p * if p = q then 1 else 0) * nf q + (nf p * if p = ub q then 1 else 0) * (nf q * sg q) + ((nf p * sg p * if ub p = q then 1 else 0) * nf q + (nf p * sg p * if ub p = ub q then 1 else 0) * (nf q * sg q)) = if p = q then 1 else 0
  have s := mul_self_sqrt (show (0:ℝ) ≤ 2 by norm_num)
  --> s : √2 * √2 = 2
  clear b e p4 hp hq p1 q1; unfold nf sg; generalize √2 = t at *
  --> t : ℝ;  s : t * t = 2  ⊢ (long)
  grind (splits := 40)
end W
end
end

-- Module Det
def Det.Facts : Prop :=
  (∀ «c» : ℕ, «c» < (Numerics.«nC») → (∀ «i» : ℕ, «i» < (Numerics.«cn» «c») → (∀ «k» : ℕ, «k» < (17 : ℕ) → (((Numerics.«ls» ((Numerics.«co» «c») + «i») «k») < ((2 : ℕ) * (Numerics.«uM»))) ∧ ((((Numerics.«ls» ((Numerics.«co» «c») + «i») «k») % (2 : ℕ)) = (if («k» < (10 : ℕ)) … (the rest restates the numerics in Lean)
section
noncomputable section
namespace W
set_option maxHeartbeats 200000
open QM QM.CI Numerics Finset
def M2 := 2*uM
def dA (n : ℕ) := (range 17).image (ls n)
structure OK (n : ℕ) : Prop where
  lt : ∀ k < 17, ls n k < M2
  sp : ∀ k < 17, ls n k%2 = if k < 10 then 0 else 1
  inj : Set.InjOn (ls n) (range 17)
lemma OK.sub {n} (h : OK n) : dA n ⊆ range M2 := image_subset_iff.2 fun k hk => mem_range.2 (h.lt k (mem_range.1 hk))
lemma OK.card {n} (h : OK n) : #(dA n) = 17 := by rw [dA, card_image_of_injOn h.inj, card_range]
lemma OK.cf {n} (h : OK n) (P : ℕ → Prop) [DecidablePred P] : #{p ∈ dA n | P p} = ∑ k ∈ range 17, if P (ls n k) then 1 else 0 := by
  rw [card_filter, dA, sum_image h.inj]
attribute [local irreducible] QM.CI.dot
lemma ob0 (n p) : ob n p = 0 ↔ p ∉ dA n := by simp [ob, dA]
lemma OK.dst {n} (h : OK n) (m) : dst n m = #(dA n \ dA m) := by
  rw [sdiff_eq_filter, h.cf]; /-> ⊢ Numerics.dst n m = ∑ k ∈ range 17, if ls n k ∉ dA m then 1 else 0 -/ simp only [Numerics.dst, mis, ob0]
def OB (t : ℕ) : LinearMap.BilinForm ℝ CI.Vec := oc0 t • dot M2 + ∑ p ∈ range M2, ∑ q ∈ range M2, oh t p q • (dot M2).compl₁₂ (ann p) (ann q) +
  (1/2:ℝ) • ∑ p ∈ range M2, ∑ q ∈ range M2, ∑ r ∈ range M2, ∑ s ∈ range M2, og t p q r s • (dot M2).compl₁₂ (ann r ∘ₗ ann p) (ann s ∘ₗ ann q)
lemma OB_a (t u v) : OB t u v = oc0 t*dot M2 u v + ∑ p ∈ range M2, ∑ q ∈ range M2, oh t p q*dot M2 (ann p u) (ann q v) +
    (∑ p ∈ range M2, ∑ q ∈ range M2, ∑ r ∈ range M2, ∑ s ∈ range M2, og t p q r s*dot M2 (ann r (ann p u)) (ann s (ann q v)))/2 := by
  simp [OB, LinearMap.sum_apply]; /-> ⊢ 2⁻¹ * ∑ x ∈ range M2, ∑ x_1 ∈ range M2, ∑ d ∈ range M2, ∑ d_1 ∈ range M2, og t x x_1 d d_1 * ((dot M2) ((ann d) ((ann x) u))) ((ann d_1) ((ann x_1) v)) = … -/ ring
lemma numb {A} (h : A ⊆ range M2) (u) : ∑ r ∈ range M2, dot M2 (ann r (basis A)) (ann r u) = #A*dot M2 (basis A) u := by
  rw [← sum_subset h fun r _ n => by simp [ann_basis, n], ← nsmul_eq_mul, ← sum_const]
  --> ⊢ ∑ x ∈ A, ((dot M2) ((ann x) (basis A))) ((ann x) u) = ∑ _x ∈ A, ((dot M2) (basis A)) u
  refine sum_congr rfl fun r hr => ?_
  --> r : ℕ;  hr : r ∈ A  ⊢ ((dot M2) ((ann r) (basis A))) ((ann r) u) = ((dot M2) (basis A)) u
  simp [← dot_cre (mem_range.1 (h hr)), ann_basis, hr, cre_basis, phase_erase, ← mul_assoc, phase_mul_self]
lemma tri (n) (F : ℕ → ℕ → ℝ) (z : ∀ k, F k k = 0) : ∑ k ∈ range n, ∑ l ∈ range n, F k l = ∑ k ∈ range n, ∑ l ∈ range k, (F k l + F l k) := by
  induction n with
  | zero => simp
  | succ n ih => simp only [sum_range_succ, sum_add_distrib, z] at ih ⊢; linarith
def dE (n k l : ℕ) := ((dA n).erase (ls n k)).erase (ls n l)
lemma OK.mem {n k l} (h : OK n) (hk : k ∈ range 17) (hl : l ∈ range k) : ls n k ∈ dA n ∧ ls n l ∈ dA n ∧ ls n l ≠ ls n k ∧ #(dE n k l) = 15 := by
  have l' : l ∈ range 17 := by simp at *; /-> hk : k < 17;  hl : l < k  ⊢ l < 17 -/ omega
  have a : ls n k ∈ dA n := mem_image_of_mem _ hk
  have b : ls n l ∈ dA n := mem_image_of_mem _ l'
  have c := h.inj.ne l' hk (mem_range.1 hl).ne
  --> c : ls n l ≠ ls n k
  simp [dE, card_erase_of_mem, a, b, c, h.card]
lemma OK.two {n} (h : OK n) (F : ℕ → ℕ → CI.Vec →ₗ[ℝ] ℝ) : ∑ p ∈ range M2, ∑ r ∈ range M2, F p r (ann r (ann p (basis (dA n)))) =
    ∑ k ∈ range 17, ∑ l ∈ range k, ph2 n k l*(F (ls n k) (ls n l) (basis (dE n k l)) - F (ls n l) (ls n k) (basis (dE n k l))) := by
  have s (f : ℕ → ℝ) (z : ∀ p ∉ dA n, f p = 0) : ∑ p ∈ range M2, f p = ∑ k ∈ range 17, f (ls n k) := by
    rw [← sum_subset h.sub fun p _ => z p, dA, sum_image h.inj]
  rw [s _ fun p z => by simp [ann_basis, z], sum_congr rfl fun k _ => s _ fun p z => by rw [ann_ann]; simp [ann_basis, z], tri _ _ fun k => by rw [ann_basis]; /-> k : ℕ  ⊢ (F (ls n k) (ls n k)) ((ann (ls n k)) (if ls n k ∈ dA n then phase (ls n k) (dA n) • basis ((dA n).erase (ls n k)) else 0)) = 0 -/ split_ifs <;> simp [ann_basis]]
  --> ⊢ ∑ k ∈ range 17, ∑ l ∈ range k, ((F (ls n k) (ls n l)) ((ann (ls n l)) ((ann (ls n k)) (basis (dA n)))) + (F (ls n l) (ls n k)) ((ann (ls n k)) ((ann (ls n l)) (basis (dA n))))) = …
  refine sum_congr rfl fun k hk => sum_congr rfl fun l hl => ?_
  --> k : ℕ;  hk : k ∈ range 17;  l : ℕ;  hl : l ∈ range k
  --> ⊢ (F (ls n k) (ls n l)) ((ann (ls n l)) ((ann (ls n k)) (basis (dA n)))) + (F (ls n l) (ls n k)) ((ann (ls n k)) ((ann (ls n l)) (basis (dA n)))) = ph2 n k l * ((F (ls n k) (ls n l)) (basis (dE n k l)) - (F (ls n l) (ls n k)) (basis (dE n k l)))
  obtain ⟨a, b, c, -⟩ := h.mem hk hl
  --> a : ls n k ∈ dA n;  b : ls n l ∈ dA n;  c : ls n l ≠ ls n k
  have p (k) : phz n k = phase (ls n k) (dA n) := by rw [phase, dA, prod_image h.inj]; /-> ⊢ phz n k = ∏ x ∈ range 17, if ls n x < ls n k then -1 else 1 -/ rfl
  rw [ann_ann (ls n k) (ls n l)]; simp only [ann_basis, a, if_true, map_smul, mem_erase.2 ⟨c, b⟩, map_neg, phase_erase a, ph2, p, dE, smul_eq_mul]
  split_ifs <;> ring
lemma el_eq {n m} (a : OK n) (b : OK m) (t) : el t n m (dst n m) = 2*dc m*OB t (basis (dA n)) (basis (dA m)) := by
  have e1 (v) : 2*OB t (basis (dA n)) v = ∑ p ∈ range M2, ∑ r ∈ range M2, ∑ q ∈ range M2, ∑ s ∈ range M2, oa t p q r s*dot M2 (ann r (ann p (basis (dA n)))) (ann s (ann q v)) := by
    have n1 := numb a.sub v
    --> n1 : ∑ r ∈ range M2, ((dot M2) ((ann r) (basis (dA n)))) ((ann r) v) = ↑(#(dA n)) * ((dot M2) (basis (dA n))) v
    have n2 (p u) : ∑ r ∈ range M2, dot M2 (ann r (ann p (basis (dA n)))) (ann r u) = 16*dot M2 (ann p (basis (dA n))) u := by
      rw [ann_basis]; split_ifs with z
      --> z : p ∈ dA n
      --> ⊢ ∑ x ∈ range M2, ((dot M2) ((ann x) (phase p (dA n) • basis ((dA n).erase p)))) ((ann x) u) = 16 * ((dot M2) (phase p (dA n) • basis ((dA n).erase p))) u
      · simp [← mul_sum, numb ((erase_subset _ _).trans a.sub), card_erase_of_mem z, a.card]; /-> ⊢ phase p (dA n) * (16 * ((dot M2) (basis ((dA n).erase p))) u) = 16 * (phase p (dA n) * ((dot M2) (basis ((dA n).erase p))) u) -/ ring
      --> z : p ∉ dA n  ⊢ ∑ x ∈ range M2, ((dot M2) ((ann x) 0)) ((ann x) u) = 16 * ((dot M2) 0) u
      · simp
    have o (p q r s) : oa t p q r s = og t p q r s + if r = s then oh2 t p q else 0 := by unfold oa; /-> ⊢ (if r = s then og t p q r s + oh2 t p q else og t p q r s) = og t p q r s + if r = s then oh2 t p q else 0 -/ split_ifs <;> simp
    rw [OB_a]; conv_rhs => enter [2, p]; rw [sum_comm]
    --> ⊢ 2 * (oc0 t * ((dot M2) (basis (dA n))) v + ∑ p ∈ range M2, ∑ q ∈ range M2, oh t p q * ((dot M2) ((ann p) (basis (dA n)))) ((ann q) v) + (∑ p ∈ range M2, ∑ q ∈ range M2, ∑ r ∈ range M2, ∑ s ∈ range M2, og t p q r s * …) / 2) = ∑ p ∈ range M2, ∑ y ∈ range M2, ∑ x ∈ range M2, ∑ s ∈ range M2, oa t p y x s * ((dot M2) ((ann x) ((ann p) (basis (dA n))))) ((ann s) ((ann y) v))
    simp only [o, add_mul, sum_add_distrib, ite_mul, zero_mul, sum_ite_eq]
    --> ⊢ … = ∑ p ∈ range M2, ∑ q ∈ range M2, ∑ r ∈ range M2, ∑ s ∈ range M2, og t p q r s * ((dot M2) ((ann r) ((ann p) (basis (dA n))))) ((ann s) ((ann q) v)) + ∑ x ∈ range M2, ∑ x_1 ∈ range M2, ∑ x_2 ∈ range M2, if x_2 ∈ range M2 then oh2 t x x_1 * ((dot M2) ((ann x_2) ((ann x) (basis (dA n))))) ((ann x_2) ((ann x_1) v)) else 0
    simp +contextual only [if_true]; simp only [← mul_sum, n2]
    --> ⊢ … = … + ∑ x ∈ range M2, ∑ x_1 ∈ range M2, oh2 t x x_1 * (16 * ((dot M2) ((ann x) (basis (dA n)))) ((ann x_1) v))
    simp only [oh2, add_mul, sum_add_distrib, ite_mul, zero_mul, sum_ite_eq]
    --> ⊢ … = … + (∑ x ∈ range M2, ∑ x_1 ∈ range M2, oh t x x_1 / 8 * … + ∑ x ∈ range M2, if x ∈ range M2 then oc0 t / 136 * (16 * ((dot M2) ((ann x) (basis (dA n)))) ((ann x) v)) else 0)
    simp +contextual only [if_true]; simp only [← mul_sum, n1, a.card, show ∀ x y : ℝ, x/8*(16*y) = 2*(x*y) by intros; /-> x✝ y✝ : ℝ  ⊢ x✝ / 8 * (16 * y✝) = 2 * (x✝ * y✝) -/ ring]
    --> ⊢ … = … + (2 * ∑ i ∈ range M2, ∑ i_1 ∈ range M2, oh t i i_1 * ((dot M2) ((ann i) (basis (dA n)))) ((ann i_1) v) + oc0 t / 136 * (16 * (↑17 * ((dot M2) (basis (dA n))) v)))
    push_cast; /-> ⊢ … = … + (… + oc0 t / 136 * (16 * (17 * ((dot M2) (basis (dA n))) v))) -/ ring
  have e2 := a.two fun p r => ∑ q ∈ range M2, ∑ s ∈ range M2, oa t p q r s • (dot M2).flip (ann s (ann q (basis (dA m))))
  have e3 (p r u) := b.two fun q s => oa t p q r s • dot M2 u
  --> e3 : ∀ (p r : ℕ) (u : Vec), ∑ p_1 ∈ range M2, ∑ r_1 ∈ range M2, (oa t p p_1 r r_1 • (dot M2) u) ((ann r_1) ((ann p_1) (basis (dA m)))) = ∑ k ∈ range 17, ∑ l ∈ range k, ph2 m k l * ((oa t p (ls m k) r (ls m l) • (dot M2) u) (basis (dE m k l)) - (oa t p (ls m l) r (ls m k) • (dot M2) u) (basis (dE m k l)))
  simp only [LinearMap.sum_apply, LinearMap.smul_apply, LinearMap.BilinForm.flip_apply, smul_eq_mul] at e2 e3
  --> e3 : ∀ (p r : ℕ) (u : Vec), ∑ x ∈ range M2, ∑ x_1 ∈ range M2, oa t p x r x_1 * ((dot M2) u) ((ann x_1) ((ann x) (basis (dA m)))) = ∑ x ∈ range 17, ∑ x_1 ∈ range x, ph2 m x x_1 * (oa t p (ls m x) r (ls m x_1) * ((dot M2) u) (basis (dE m x x_1)) - oa t p (ls m x_1) r (ls m x) * ((dot M2) u) (basis (dE m x x_1)))
  rw [mul_right_comm, e1, e2, mul_comm _ (dc m)]; simp only [e3, ← sum_sub_distrib]
  clear e1 e2 e3
  have m1 (k) : mis n m k ≤ 1 := by unfold mis; /-> ⊢ (if ob m (ls n k) = 0 then 1 else 0) ≤ 1 -/ split_ifs <;> simp
  trans dc m*∑ k ∈ range 17, ∑ l ∈ range k, if dst n m ≤ mis n m k + mis n m l then ph2 n k l*el2 t n m (ls n k) (ls n l) else 0
  --> ⊢ el t n m (dst n m) = dc m * ∑ k ∈ range 17, ∑ l ∈ range k, if dst n m ≤ mis n m k + mis n m l then ph2 n k l * el2 t n m (ls n k) (ls n l) else 0
  · rw [el]; split_ifs with z
    --> z : dst n m ≤ 2
    --> ⊢ (dc m * ∑ k ∈ range 17, if dst n m ≤ mis n m k + 1 then … else 0) = dc m * ∑ k ∈ range 17, ∑ l ∈ range k, if dst n m ≤ mis n m k + mis n m l then ph2 n k l * el2 t n m (ls n k) (ls n l) else 0
    · refine congrArg (dc m * ·) (sum_congr rfl fun k _ => ?_); split_ifs with y; /-> k : ℕ;  x✝ : k ∈ range 17;  y : dst n m ≤ mis n m k + 1  ⊢ (∑ l ∈ range k, …) = … -/ rfl
      --> k : ℕ;  x✝ : k ∈ range 17;  y : ¬dst n m ≤ mis n m k + 1
      --> ⊢ 0 = ∑ l ∈ range k, if dst n m ≤ mis n m k + mis n m l then ph2 n k l * el2 t n m (ls n k) (ls n l) else 0
      exact (sum_eq_zero fun l _ => if_neg (by have := m1 l; omega)).symm
    --> z : ¬dst n m ≤ 2
    --> ⊢ 0 = dc m * ∑ k ∈ range 17, ∑ l ∈ range k, if dst n m ≤ mis n m k + mis n m l then ph2 n k l * el2 t n m (ls n k) (ls n l) else 0
    · rw [sum_eq_zero fun k _ => sum_eq_zero fun l _ => if_neg (by have := m1 l; have := m1 k; omega), mul_zero]
  refine congrArg (dc m * ·) (sum_congr rfl fun k hk => sum_congr rfl fun l hl => ?_)
  --> k : ℕ;  hk : k ∈ range 17;  l : ℕ;  hl : l ∈ range k  ⊢ (long)
  obtain ⟨a1, a2, a3, a4⟩ := a.mem hk hl
  --> a1 : ls n k ∈ dA n;  a2 : ls n l ∈ dA n;  a3 : ls n l ≠ ls n k;  a4 : #(dE n k l) = 15  ⊢ (long)
  have S : dst n m ≤ mis n m k + mis n m l ↔ dE n k l ⊆ dA m := by
    have : dst n m = mis n m k + (mis n m l + #(dE n k l \ dA m)) := by
      simp only [a.dst, sdiff_eq_filter, card_filter, mis, ob0, dE]
      --> ⊢ (∑ i ∈ dA n, if i ∉ dA m then 1 else 0) = (if ls n k ∉ dA m then 1 else 0) + ((if ls n l ∉ dA m then 1 else 0) + ∑ i ∈ ((dA n).erase (ls n k)).erase (ls n l), if i ∉ dA m then 1 else 0)
      rw [← add_sum_erase _ _ a1, ← add_sum_erase _ _ (mem_erase.2 ⟨a3, a2⟩)]
    rw [← sdiff_eq_empty_iff_subset, ← card_eq_zero]; /-> ⊢ dst n m ≤ mis n m k + mis n m l ↔ #(dE n k l \ dA m) = 0 -/ omega
  have Fr (q) : fre n (ls n k) (ls n l) q = 1 ↔ q ∉ dE n k l := by simp only [fre, ob0, dE, mem_erase]; clear * -; /-> ⊢ (if q ∉ dA n ∨ q = ls n k ∨ q = ls n l then 1 else 0) = 1 ↔ ¬(q ≠ ls n l ∧ q ≠ ls n k ∧ q ∈ dA n) -/ grind
  have D (i) (hi : i ∈ range 17) (j) (hj : j ∈ range i) : dot M2 (basis (dE n k l)) (basis (dE m i j)) = if (dE n k l ⊆ dA m ∧ ls m i ∉ dE n k l) ∧ ls m j ∉ dE n k l then 1 else 0 := by
    rw [dot_basis (A := dE n k l) (((erase_subset _ _).trans (erase_subset _ _)).trans a.sub), basis, Pi.single_apply]
    --> ⊢ (if dE n k l = dE m i j then 1 else 0) = …
    refine if_congr ?_ rfl rfl
    --> ⊢ dE n k l = dE m i j ↔ (dE n k l ⊆ dA m ∧ ls m i ∉ dE n k l) ∧ ls m j ∉ dE n k l
    rw [← subset_erase, ← subset_erase]
    --> ⊢ dE n k l = dE m i j ↔ dE n k l ⊆ ((dA m).erase (ls m i)).erase (ls m j)
    exact ⟨fun h => h.le, fun h => eq_of_subset_of_card_le h (by rw [a4, (b.mem hi hj).2.2.2])⟩
  rw [sum_congr rfl fun i hi => sum_congr rfl fun j hj => by rw [D i hi j hj]]
  simp only [S, el2, Fr]
  by_cases z : dE n k l ⊆ dA m
  swap; /-> z : ¬dE n k l ⊆ dA m  ⊢ (long) -/ simp [z]
  --> z : dE n k l ⊆ dA m  ⊢ (long)
  rw [if_pos z]; refine congrArg (ph2 n k l * ·) (sum_congr rfl fun i _ => ?_)
  --> i : ℕ;  x✝ : i ∈ range 17  ⊢ (long)
  by_cases y : ls m i ∈ dE n k l
  --> y : ls m i ∈ dE n k l  ⊢ (long)
  · simp [y]
  --> y : ls m i ∉ dE n k l  ⊢ (long)
  rw [if_pos y]; refine sum_congr rfl fun j _ => ?_
  --> j : ℕ;  x✝ : j ∈ range i  ⊢ (long)
  simp only [z, y, not_false_eq_true, true_and, o4]; split_ifs <;> ring
def LL (t : ℕ) : Module.End ℝ CI.Vec := ∑ p ∈ range M2, lw1 t p • (cre (lp1 t p) ∘ₗ ann p)
lemma OB_L (e : Eriu.Facts) {t} (z : t ≠ 0) (v) : OB t v v = dot M2 (LL t v) (LL t v) := by
  have l (p) (hp : p ∈ range M2) : lp1 t p < M2 := by
    simp only [mem_range, M2] at *; have := (ubf e (p := p/2) (by omega)).1; unfold lp1; /-> hp : p < 2 * uM;  this : ub (p / 2) < uM  ⊢ (if t = 1 then 2 * (p / 2) else 2 * ub (p / 2) + p % 2) < 2 * uM -/ split_ifs <;> omega
  simp only [OB_a, oc0, oh, og, z, if_false, zero_mul, zero_add, LL, LinearMap.sum_apply, LinearMap.BilinForm.sum_left]
  simp only [map_sum]; rw [sum_div, ← sum_add_distrib]; refine sum_congr rfl fun p hp => ?_
  --> p : ℕ;  hp : p ∈ range M2
  --> ⊢ ∑ x ∈ range M2, (if lp1 t p = lp1 t x then lw1 t p * lw1 t x else 0) * ((dot M2) ((ann p) v)) ((ann x) v) + (∑ x ∈ range M2, ∑ x_1 ∈ range M2, ∑ x_2 ∈ range M2, (if x_1 = lp1 t x ∧ x_2 = lp1 t p then -2 * lw1 t p * lw1 t x else 0) * ((dot M2) ((ann x_1) ((ann p) v))) ((ann x_2) ((ann x) v))) / 2 = ∑ x ∈ range M2, ((dot M2) ((lw1 t p • cre (lp1 t p) ∘ₗ ann p) v)) ((lw1 t x • cre (lp1 t x) ∘ₗ ann x) v)
  rw [sum_div, ← sum_add_distrib]; refine sum_congr rfl fun q hq => ?_
  --> q : ℕ;  hq : q ∈ range M2
  --> ⊢ (if lp1 t p = lp1 t q then lw1 t p * lw1 t q else 0) * ((dot M2) ((ann p) v)) ((ann q) v) + (∑ x ∈ range M2, ∑ x_1 ∈ range M2, (if x = lp1 t q ∧ x_1 = lp1 t p then -2 * lw1 t p * lw1 t q else 0) * ((dot M2) ((ann x) ((ann p) v))) ((ann x_1) ((ann q) v))) / 2 = … ((lw1 t q • cre (lp1 t q) ∘ₗ ann q) v)
  simp only [LinearMap.smul_apply, LinearMap.comp_apply, map_smul, dot_cre (l p hp), ann_cre, map_sub]
  --> ⊢ … = lw1 t q • lw1 t p • (((dot M2) ((ann p) v)) (if lp1 t p = lp1 t q then (ann q) v else 0) - ((dot M2) ((ann p) v)) ((cre (lp1 t q)) ((ann (lp1 t p)) ((ann q) v))))
  rw [dot_comm _ (cre _ _), dot_cre (l q hq), dot_comm (ann (lp1 t p) _)]
  --> ⊢ … = lw1 t q • lw1 t p • (… - ((dot M2) ((ann (lp1 t q)) ((ann p) v))) ((ann (lp1 t p)) ((ann q) v)))
  simp [ite_and, l p hp, l q hq]; /-> ⊢ (if lp1 t p = lp1 t q then lw1 t p * lw1 t q * ((dot M2) ((ann p) v)) ((ann q) v) else 0) + -(2 * lw1 t p * lw1 t q * …) / 2 = lw1 t q * (lw1 t p * (((dot M2) ((ann p) v)) (if lp1 t p = lp1 t q then (ann q) v else 0) - ((dot M2) ((ann (lp1 t q)) ((ann p) v))) ((ann (lp1 t p)) ((ann q) v)))) -/ split_ifs <;> (try simp) <;> ring
def cv (c : ℕ) : CI.Vec := ∑ i ∈ range (cn c), dc (co c+i) • basis (dA (co c+i))
variable (h : Det.Facts) {c d : ℕ} (hc : c < nC)
include h hc
lemma ok_c {i} (hi : i ∈ range (cn c)) : OK (co c+i) := by
  have k := h.1 c hc i (mem_range.1 hi)
  --> k : ∀ k < 17, ls (co c + i) k < 2 * uM ∧ (ls (co c + i) k % 2 = if k < 10 then 0 else 1) ∧ ∀ l < k, ls (co c + i) k ≠ ls (co c + i) l
  try simp only [and_assoc] at k
  refine ⟨fun j hj => (k j hj).1, fun j hj => (k j hj).2.1, fun a ha b hb e => ?_⟩
  --> a : ℕ;  ha : a ∈ ↑(range 17);  b : ℕ;  hb : b ∈ ↑(range 17);  e : ls (co c + i) a = ls (co c + i) b
  --> ⊢ a = b
  have := (k a (mem_range.1 ha)).2.2 b; have := (k b (mem_range.1 hb)).2.2 a; /-> this✝ : b < a → ls (co c + i) a ≠ ls (co c + i) b;  this : a < b → ls (co c + i) b ≠ ls (co c + i) a -/ omega
lemma cv_s : cv c ∈ sector M2 (· % 2) 10 7 := Submodule.sum_mem _ fun i hi => Submodule.smul_mem _ _ (by
  --> ⊢ basis (dA (co c + i)) ∈ sector M2 (fun x => x % 2) 10 7
  have o := ok_c h hc hi
  --> o : OK (co c + i)
  refine basis_mem ⟨o.sub, o.card, ?_, ?_⟩ <;> rw [o.cf, sum_congr rfl fun k hk => by rw [o.sp k (mem_range.1 hk)]] <;> decide)
lemma ec2_eq (hd : d < nC) (t) : ec2 t c d = 2*OB t (cv c) (cv d) := by
  simp only [cv, ec2, LinearMap.BilinForm.sum_left]; simp only [map_sum, mul_sum]
  --> ⊢ ∑ x ∈ range (cn c), ∑ i ∈ range (cn d), dc (co c + x) * el t (co c + x) (co d + i) (dst (co c + x) (co d + i)) = ∑ x ∈ range (cn c), ∑ i ∈ range (cn d), 2 * ((OB t) (dc (co c + x) • basis (dA (co c + x)))) (dc (co d + i) • basis (dA (co d + i)))
  refine sum_congr rfl fun i hi => sum_congr rfl fun j hj => ?_
  --> i : ℕ;  hi : i ∈ range (cn c);  j : ℕ;  hj : j ∈ range (cn d)
  --> ⊢ dc (co c + i) * el t (co c + i) (co d + j) (dst (co c + i) (co d + j)) = 2 * ((OB t) (dc (co c + i) • basis (dA (co c + i)))) (dc (co d + j) • basis (dA (co d + j)))
  rw [el_eq (ok_c h hc hi) (ok_c h hd hj)]; simp; /-> ⊢ dc (co c + i) * (2 * dc (co d + j) * ((OB t) (basis (dA (co c + i)))) (basis (dA (co d + j)))) = 2 * (dc (co d + j) * (dc (co c + i) * ((OB t) (basis (dA (co c + i)))) (basis (dA (co d + j))))) -/ ring
lemma ec2_far (hd : d < nC) (z : ¬ ∑ s ∈ range unR, (shc c s - shc d s) ≤ 2) : ec2 0 c d = 0 := by
  refine sum_eq_zero fun i hi => mul_eq_zero_of_right _ (sum_eq_zero fun j hj => ?_)
  --> i : ℕ;  hi : i ∈ range (cn c);  j : ℕ;  hj : j ∈ range (cn d)
  --> ⊢ el 0 (co c + i) (co d + j) (dst (co c + i) (co d + j)) = 0
  rw [el, if_neg]; refine fun y => z (le_trans ?_ y)
  --> y : dst (co c + i) (co d + j) ≤ 2  ⊢ ∑ s ∈ range unR, (shc c s - shc d s) ≤ dst (co c + i) (co d + j)
  have a := ok_c h hc hi; have b := ok_c h hd hj
  --> a : OK (co c + i);  b : OK (co d + j)
  rw [a.dst]
  --> ⊢ ∑ s ∈ range unR, (shc c s - shc d s) ≤ #(dA (co c + i) \ dA (co d + j))
  refine le_trans (sum_le_sum fun s hs => ?_) ((sum_card_fiberwise_eq_card_filter (dA (co c+i) \ dA (co d+j)) (range unR) fun p => urad (p/2)).trans_le (card_filter_le _ _))
  --> s : ℕ;  hs : s ∈ range unR
  --> ⊢ shc c s - shc d s ≤ #({i ∈ dA (co c + i) \ dA (co d + j) | urad (i / 2) = s})
  rw [← (h.2.1 c hc i (mem_range.1 hi)).2 s (mem_range.1 hs), ← (h.2.1 d hd j (mem_range.1 hj)).2 s (mem_range.1 hs), sho, sho, ← a.cf fun p => urad (p/2) = s, ← b.cf fun p => urad (p/2) = s]
  --> ⊢ #({p ∈ dA (co c + i) | urad (p / 2) = s}) - #({p ∈ dA (co d + j) | urad (p / 2) = s}) ≤ …
  generalize dA (co c+i) = A; generalize dA (co d+j) = B; clear * -
  --> A B : Finset ℕ
  --> ⊢ #({p ∈ A | urad (p / 2) = s}) - #({p ∈ B | urad (p / 2) = s}) ≤ #({i ∈ A \ B | urad (i / 2) = s})
  exact (le_card_sdiff _ _).trans (card_le_card (by intro x; simp; /-> x : ℕ  ⊢ x ∈ A → urad (x / 2) = s → (x ∈ B → ¬urad (x / 2) = s) → (x ∈ A ∧ x ∉ B) ∧ urad (x / 2) = s -/ tauto))
lemma cv_L (e : Eriu.Facts) {t} (z : t = 1 ∨ t = 2) (u) : dot M2 u (LL t (cv c)) = 0 := by
  have : ec2 t c c = 0 := by rcases z with rfl | rfl <;> simp [h.2.2.1 c hc]
  rw [ec2_eq h hc hc, OB_L e (by omega), mul_eq_zero, or_iff_right two_ne_zero, dot_apply, sum_mul_self_eq_zero_iff] at this
  --> this : ∀ i ∈ (range M2).powerset, (LL t) (cv c) i = 0
  rw [dot_apply]; /-> ⊢ ∑ A ∈ (range M2).powerset, u A * (LL t) (cv c) A = 0 -/ exact sum_eq_zero fun A a => by rw [this A a, mul_zero]
lemma cv_F (A) (z : cv c A ≠ 0) : ∏ p ∈ A, sg (p/2) = 1 := by
  rw [cv, Finset.sum_apply] at z
  --> z : ∑ c_1 ∈ range (cn c), (dc (co c + c_1) • basis (dA (co c + c_1))) A ≠ 0
  obtain ⟨i, hi, z⟩ := exists_ne_zero_of_sum_ne_zero z
  --> i : ℕ;  hi : i ∈ range (cn c);  z : (dc (co c + i) • basis (dA (co c + i))) A ≠ 0
  obtain rfl : A = dA (co c+i) := by by_contra n; /-> n : ¬A = dA (co c + i)  ⊢ False -/ simp [basis, n] at z
  --> ⊢ ∏ p ∈ dA (co c + i), sg (p / 2) = 1
  rw [dA, prod_image (ok_c h hc hi).inj]; /-> ⊢ ∏ x ∈ range 17, sg (ls (co c + i) x / 2) = 1 -/ exact (h.2.1 c hc i (mem_range.1 hi)).1
end W
end
end

-- Module Up
section
noncomputable section
namespace W
set_option maxHeartbeats 200000
open QM QM.CI Numerics Finset Function
variable {N : ℕ}
def DD (f : Fin N → ℕ → ℝ) (a : Fin N → ℕ) := (Matrix.of fun i k => f i (a k)).det
lemma DD_e (f : Fin N → ℕ → ℝ) (a) : DD f a = ∑ σ : Equiv.Perm (Fin N), (σ.sign : ℤ) * ∏ k, f (σ k) (a k) := Matrix.det_apply' _
lemma DD_r (f : Fin N → ℕ → ℝ) (a) : DD f a = ∑ σ : Equiv.Perm (Fin N), (σ.sign : ℤ) * ∏ k, f k (a (σ k)) := by
  rw [DD, ← Matrix.det_transpose, Matrix.det_apply']; /-> ⊢ ∑ σ, ↑↑(Equiv.Perm.sign σ) * ∏ i, (Matrix.of fun i k => f i (a k)).transpose (σ i) i = … -/ rfl
lemma ex_dual (M) (f : Fin N → ℕ → ℝ) : ∃ u, ∀ e : Fin N → ℕ, (∀ i, e i < M) → dot M u (ket e) = DD f e := by
  refine ⟨∑ a ∈ Fintype.piFinset fun _ : Fin N => range M, (∏ i, f i (a i)) • ket a, fun e he => ?_⟩
  --> e : Fin N → ℕ;  he : ∀ (i : Fin N), e i < M
  --> ⊢ ((dot M) (∑ a ∈ Fintype.piFinset fun x => range M, (∏ i, f i (a i)) • ket a)) (ket e) = DD f e
  rw [LinearMap.BilinForm.sum_left, sum_congr rfl fun a ha => by rw [LinearMap.BilinForm.smul_left, dot_ket (by simpa using ha), ← Matrix.det_transpose, Matrix.det_apply', mul_sum], sum_comm, DD_r]
  --> ⊢ ∑ y, ∑ x ∈ Fintype.piFinset fun x => range M, (∏ i, f i (x i)) * (↑↑(Equiv.Perm.sign y) * ∏ i, (agree x e).transpose (y i) i) = ∑ σ, ↑↑(Equiv.Perm.sign σ) * ∏ k, f k (e (σ k))
  refine sum_congr rfl fun σ _ => ?_
  --> σ : Equiv.Perm (Fin N);  x✝ : σ ∈ univ
  --> ⊢ ∑ x ∈ Fintype.piFinset fun x => range M, (∏ i, f i (x i)) * (↑↑(Equiv.Perm.sign σ) * ∏ i, (agree x e).transpose (σ i) i) = …
  simp only [mul_left_comm (∏ _, _), ← mul_sum, ← prod_mul_distrib]; congr 1
  --> ⊢ ∑ i ∈ Fintype.piFinset fun x => range M, ∏ x, f x (i x) * (agree i e).transpose (σ x) x = ∏ k, f k (e (σ k))
  refine (prod_univ_sum (fun _ => range M) fun i p => f i p*if p = e (σ i) then 1 else 0).symm.trans ?_
  --> ⊢ (∏ i, ∑ j ∈ range M, f i j * if j = e (σ i) then 1 else 0) = ∏ k, f k (e (σ k))
  simp [he]
lemma DD_c (f : Fin N → ℕ → ℝ) (a k p) : DD f (update a k p) = ∑ σ : Equiv.Perm (Fin N), (σ.sign : ℤ) * (f (σ k) p * ∏ j ∈ univ.erase k, f (σ j) (a j)) := by
  rw [DD_e]; congr! 2; rw [← mul_prod_erase _ _ (mem_univ k), update_self]; congr 1
  --> x✝ : Equiv.Perm (Fin N);  a✝ : x✝ ∈ univ
  --> ⊢ ∏ x ∈ univ.erase k, f (x✝ x) (update a k p x) = ∏ j ∈ univ.erase k, f (x✝ j) (a j)
  exact prod_congr rfl fun j hj => by rw [update_of_ne (ne_of_mem_erase hj)]
lemma DD_rc (f : Fin N → ℕ → ℝ) (a : Fin N → ℕ) (w : ℕ → ℝ) (g : ℕ → ℕ) : ∑ k, w (a k)*DD f (update a k (g (a k))) = ∑ i, DD (update f i fun p => w p*f i (g p)) a := by
  simp only [DD_c]; simp only [DD_e, mul_sum]; rw [sum_comm]; conv_rhs => rw [sum_comm]
  --> ⊢ ∑ y, ∑ x, w (a x) * (↑↑(Equiv.Perm.sign y) * (f (y x) (g (a x)) * ∏ j ∈ univ.erase x, f (y j) (a j))) = ∑ y, ∑ x, ↑↑(Equiv.Perm.sign y) * ∏ k, update f x (fun p => w p * f x (g p)) (y k) (a k)
  refine sum_congr rfl fun σ _ => Fintype.sum_equiv σ _ _ fun k => ?_
  --> σ : Equiv.Perm (Fin N);  x✝ : σ ∈ univ;  k : Fin N
  --> ⊢ w (a k) * (↑↑(Equiv.Perm.sign σ) * (f (σ k) (g (a k)) * ∏ j ∈ univ.erase k, f (σ j) (a j))) = ↑↑(Equiv.Perm.sign σ) * ∏ k_1, update f (σ k) (fun p => w p * f (σ k) (g p)) (σ k_1) (a k_1)
  rw [← mul_prod_erase univ _ (mem_univ k), update_self]
  --> ⊢ … = ↑↑(Equiv.Perm.sign σ) * (w (a k) * f (σ k) (g (a k)) * ∏ x ∈ univ.erase k, update f (σ k) (fun p => w p * f (σ k) (g p)) (σ x) (a x))
  conv_rhs => rw [prod_congr rfl fun j hj => by rw [update_of_ne (σ.injective.ne (ne_of_mem_erase hj))]]
  --> ⊢ … = ↑↑(Equiv.Perm.sign σ) * (w (a k) * f (σ k) (g (a k)) * ∏ j ∈ univ.erase k, f (σ j) (a j))
  ring
def fx (x : Config 17) (i : Fin 17) (p : ℕ) := if (i.val < 10 ↔ p%2 = 0) then ro (p/2) (x i) else 0
abbrev LS := Listed 17 10 M2 (· % 2)
def wv (v : CI.Vec) := wave 17 10 M2 (· % 2) (fun p => ro (p/2)) v
lemma wv_rep (e : Eriu.Facts) {v} (hv : v ∈ sector M2 (· % 2) 10 7) : ∃ (c : LS → ℝ) (a : LS → Fin 17 → ℕ), (∀ A i, a A i < M2) ∧ (∀ x, wv v x = ∑ A, c A*DD (fx x) (a A)) ∧
    ∀ t, (∀ u, dot M2 u (LL t v) = 0) → ∀ f, ∑ A, c A*∑ k, lw1 t (a A k)*DD f (update (a A) k (lp1 t (a A k))) = 0 := by
  refine ⟨fun A => v A.1*ket A.2.choose A.1/√(Slater.count 17 10), fun A => A.2.choose, fun A => A.2.choose_spec.1.1, fun x => sum_congr rfl fun A _ => ?_, fun t z f => ?_⟩
  --> x : Config 17;  A : Listed 17 10 M2 fun x => x % 2;  x✝ : A ∈ univ
  --> ⊢ v ↑A * ket ⋯.choose ↑A * slater 10 (fun i => (fun p => ro (p / 2)) (⋯.choose i)) x = (fun A => v ↑A * ket ⋯.choose ↑A / √(Slater.count 17 10)) A * DD (fx x) ((fun A => ⋯.choose) A)
  · have : (fun i k => sameSpin 10 i k*ro (A.2.choose k/2) (x i)) = fun i k => fx x i (A.2.choose k) := by
      ext i k; have := A.2.choose_spec.1.2 k; simp only [] at this; /-> i k : Fin 17;  this : ⋯.choose k % 2 = if ↑k < 10 then 0 else 1  ⊢ sameSpin 10 i k * ro (⋯.choose k / 2) (x i) = fx x i (⋯.choose k) -/ simp [fx, sameSpin, this]
    simp only [slater, DD, this]; /-> ⊢ v ↑A * ket ⋯.choose ↑A * ((Matrix.of fun i k => fx x i (⋯.choose k)).det / √(Slater.count 17 10)) = … * (Matrix.of fun i k => fx x i (⋯.choose k)).det -/ ring
  --> t : ℕ;  z : ∀ (u : Vec), ((dot M2) u) ((LL t) v) = 0;  f : Fin 17 → ℕ → ℝ
  --> ⊢ ∑ A, (fun A => v ↑A * ket ⋯.choose ↑A / √(Slater.count 17 10)) A * ∑ k, lw1 t ((fun A => ⋯.choose) A k) * DD f (update ((fun A => ⋯.choose) A) k (lp1 t ((fun A => ⋯.choose) A k))) = 0
  obtain ⟨u, hu⟩ := ex_dual M2 f
  --> u : Vec;  hu : ∀ (e : Fin 17 → ℕ), (∀ (i : Fin 17), e i < M2) → ((dot M2) u) (ket e) = DD f e
  have z := z u
  --> z : ((dot M2) u) ((LL t) v) = 0
  rw [← sum_ket (N := 17) hv rfl] at z
  --> z : ((dot M2) u) ((LL t) (∑ A, (v ↑A * ket ⋯.choose ↑A) • ket ⋯.choose)) = 0
  simp only [map_sum, map_smul, smul_eq_mul] at z
  --> z : ∑ x, v ↑x * ket ⋯.choose ↑x * ((dot M2) u) ((LL t) (ket ⋯.choose)) = 0
  simp only [div_mul_eq_mul_div, ← sum_div]; rw [div_eq_zero_iff]; left
  --> ⊢ ∑ i, v ↑i * ket ⋯.choose ↑i * ∑ x, lw1 t (⋯.choose x) * DD f (update ⋯.choose x (lp1 t (⋯.choose x))) = 0
  refine Eq.trans (sum_congr rfl fun A _ => congrArg _ ?_) z
  --> A : LS;  x✝ : A ∈ univ
  --> ⊢ ∑ x, lw1 t (⋯.choose x) * DD f (update ⋯.choose x (lp1 t (⋯.choose x))) = ((dot M2) u) ((LL t) (ket ⋯.choose))
  have l := A.2.choose_spec.1.1; generalize A.2.choose = a at *
  --> a : Fin 17 → ℕ;  l : ∀ (i : Fin 17), a i < M2
  --> ⊢ ∑ x, lw1 t (a x) * DD f (update a x (lp1 t (a x))) = ((dot M2) u) ((LL t) (ket a))
  simp only [LL, LinearMap.sum_apply, LinearMap.smul_apply, LinearMap.comp_apply, cre_ann_ket, smul_sum]
  --> ⊢ … = ((dot M2) u) (∑ x ∈ range M2, ∑ x_1, lw1 t x • if x = a x_1 then ket (update a x_1 (lp1 t x)) else 0)
  rw [sum_comm, map_sum]; refine sum_congr rfl fun k _ => ?_
  --> k : Fin 17;  x✝ : k ∈ univ
  --> ⊢ lw1 t (a k) * DD f (update a k (lp1 t (a k))) = ((dot M2) u) (∑ x ∈ range M2, lw1 t x • if x = a k then ket (update a k (lp1 t x)) else 0)
  rw [← hu _ (update_lt l (by have := l k; unfold M2 at *; have := (ubf e (p := a k/2) (by omega)).1; unfold lp1; split_ifs <;> omega) k)]
  --> ⊢ lw1 t (a k) * ((dot M2) u) (ket (update a k (lp1 t (a k)))) = …
  simp [l]
lemma spin_id (x : Config 17) {j : Fin 17} (hj : 10 ≤ j.val) : ∃ f, ∀ a : Fin 17 → ℕ, ∑ k, lw1 1 (a k)*DD f (update a k (lp1 1 (a k))) = DD (fx x) a - ∑ i : Fin 17 with i.val < 10, DD (fx (x ∘ Equiv.swap i j)) a := by
  obtain ⟨f, hf⟩ : ∃ f : Fin 17 → ℕ → ℝ, ∀ i p, f i p = if (i.val < 10 ∨ i = j ↔ p%2 = 0) then ro (p/2) (x i) else 0 := ⟨_, fun _ _ => rfl⟩
  refine ⟨f, fun a => ?_⟩
  --> a : Fin 17 → ℕ
  have g (i) : (fun p => lw1 1 p*f i (lp1 1 p)) = fun p => if (i.val < 10 ∨ i = j) ∧ p%2 = 1 then ro (p/2) (x i) else 0 := by
    ext p; /-> p : ℕ  ⊢ lw1 1 p * f i (lp1 1 p) = if (↑i < 10 ∨ i = j) ∧ p % 2 = 1 then ro (p / 2) (x i) else 0 -/ rcases Nat.mod_two_eq_zero_or_one p with h | h <;> simp [lw1, lp1, hf, h]
  rw [DD_rc, ← Fintype.sum_ite_eq' j fun _ => DD (fx x) a, sum_filter, ← sum_sub_distrib]; refine sum_congr rfl fun i _ => ?_
  --> i : Fin 17;  x✝ : i ∈ univ
  --> ⊢ DD (update f i fun p => lw1 1 p * f i (lp1 1 p)) a = (if i = j then DD (fx x) a else 0) - if ↑i < 10 then DD (fx (x ∘ ⇑(Equiv.swap i j))) a else 0
  rw [g]; clear g; split_ifs with u v v
  --> u : i = j;  v : ↑i < 10
  --> ⊢ DD (update f i fun p => if (↑i < 10 ∨ i = j) ∧ p % 2 = 1 then ro (p / 2) (x i) else 0) a = DD (fx x) a - DD (fx (x ∘ ⇑(Equiv.swap i j))) a
  · omega
  --> u : i = j;  v : ¬↑i < 10
  --> ⊢ DD (update f i fun p => if (↑i < 10 ∨ i = j) ∧ p % 2 = 1 then ro (p / 2) (x i) else 0) a = DD (fx x) a - 0
  · rw [sub_zero]; congr 1; ext k p; simp only [update_apply, ite_apply, hf, fx]; /-> k : Fin 17;  p : ℕ  ⊢ (if k = i then … else if ↑k < 10 ∨ k = j ↔ p % 2 = 0 then ro (p / 2) (x k) else 0) = if ↑k < 10 ↔ p % 2 = 0 then ro (p / 2) (x k) else 0 -/ grind
  --> u : ¬i = j;  v : ↑i < 10
  --> ⊢ DD (update f i fun p => if (↑i < 10 ∨ i = j) ∧ p % 2 = 1 then ro (p / 2) (x i) else 0) a = 0 - DD (fx (x ∘ ⇑(Equiv.swap i j))) a
  · have := Matrix.det_permute (Equiv.swap i j) (Matrix.of fun l k => fx (x ∘ Equiv.swap i j) l (a k))
    --> this : ((Matrix.of fun l k => fx (x ∘ ⇑(Equiv.swap i j)) l (a k)).submatrix (⇑(Equiv.swap i j)) id).det = ↑↑(Equiv.Perm.sign (Equiv.swap i j)) * (Matrix.of fun l k => fx (x ∘ ⇑(Equiv.swap i j)) l (a k)).det
    rw [Equiv.Perm.sign_swap u] at this
    --> this : … = ↑↑(-1) * …
    simp only [Units.val_neg, Units.val_one, Int.cast_neg, Int.cast_one, neg_one_mul] at this
    --> this : ((Matrix.of fun l k => fx (x ∘ ⇑(Equiv.swap i j)) l (a k)).submatrix (⇑(Equiv.swap i j)) id).det = -(Matrix.of fun l k => fx (x ∘ ⇑(Equiv.swap i j)) l (a k)).det
    rw [zero_sub, DD, DD, ← this]; congr 1; ext l k; clear this
    --> l k : Fin 17
    --> ⊢ Matrix.of (fun i_1 k => update f i (fun p => …) i_1 (a k)) l k = (Matrix.of fun l k => fx (x ∘ ⇑(Equiv.swap i j)) l (a k)).submatrix (⇑(Equiv.swap i j)) id l k
    simp only [Matrix.submatrix_apply, Matrix.of_apply, update_apply, ite_apply, hf, fx, comp_apply, Equiv.swap_apply_self, id]
    --> ⊢ (if l = i then if (↑i < 10 ∨ i = j) ∧ a k % 2 = 1 then ro (a k / 2) (x i) else 0 else if ↑l < 10 ∨ l = j ↔ a k % 2 = 0 then ro (a k / 2) (x l) else 0) = if ↑((Equiv.swap i j) l) < 10 ↔ a k % 2 = 0 then ro (a k / 2) (x l) else 0
    rw [Equiv.swap_apply_def]; /-> ⊢ … = if ↑(if l = i then j else if l = j then i else l) < 10 ↔ a k % 2 = 0 then ro (a k / 2) (x l) else 0 -/ grind
  --> u : ¬i = j;  v : ¬↑i < 10
  --> ⊢ DD (update f i fun p => if (↑i < 10 ∨ i = j) ∧ p % 2 = 1 then ro (p / 2) (x i) else 0) a = 0 - 0
  · rw [sub_zero]; /-> ⊢ DD (update f i fun p => if (↑i < 10 ∨ i = j) ∧ p % 2 = 1 then ro (p / 2) (x i) else 0) a = 0 -/ exact Matrix.det_eq_zero_of_row_eq_zero i fun k => by simp [u, v]
def PP (ψ : Config 17 → ℝ) := PureSpin 10 ψ ∧ HasAxialMomentum 0 ψ ∧ HasSign (fun r => !₂[r 0, -r 1, r 2]) 1 ψ
lemma PP_lin (t : ℝ) {f g} (a : PP f) (b : PP g) : PP fun x => t*f x + g x := by
  refine ⟨fun j hj x => ?_, fun θ x => ?_, fun x => ?_⟩
  --> j : Fin 17;  hj : 10 ≤ ↑j;  x : Fin 17 → Space
  --> ⊢ (fun x => t * f x + g x) x = ∑ i with ↑i < 10, (fun x => t * f x + g x) (x ∘ ⇑(Equiv.swap i j))
  · rw [sum_add_distrib, ← mul_sum, ← a.1 j hj, ← b.1 j hj]
  --> θ : ℝ;  x : Fin 17 → Space
  --> ⊢ (fun x => t * f x + g x) (rotateAboutZ θ ∘ x) + (fun x => t * f x + g x) (rotateAboutZ (-θ) ∘ x) = 2 * Real.cos (↑0 * θ) * (fun x => t * f x + g x) x
  · linear_combination t*a.2.1 θ x + b.2.1 θ x
  --> x : Fin 17 → Space
  --> ⊢ (fun x => t * f x + g x) ((fun r => !₂[r.ofLp 0, -r.ofLp 1, r.ofLp 2]) ∘ x) = 1 * (fun x => t * f x + g x) x
  · linear_combination t*a.2.2 x + b.2.2 x
lemma wv_P (e : Eriu.Facts) (h : Det.Facts) {c} (hc : c < nC) : PP (wv (cv c)) := by
  obtain ⟨w, a, l, r, z⟩ := wv_rep e (cv_s h hc)
  --> w : LS → ℝ;  a : LS → Fin 17 → ℕ;  l : ∀ (A : LS) (i : Fin 17), a A i < M2
  --> r : ∀ (x : Config 17), wv (cv c) x = ∑ A, w A * DD (fx x) (a A)
  --> z : ∀ (t : ℕ), (∀ (u : Vec), ((dot M2) u) ((LL t) (cv c)) = 0) → ∀ (f : Fin 17 → ℕ → ℝ), ∑ A, w A * ∑ k, lw1 t (a A k) * DD f (update (a A) k (lp1 t (a A k))) = 0
  refine ⟨fun j hj x => ?_, fun θ x => ?_, wave_comp (t := fun p => sg (p/2)) (fun p hp y => ro_F e (by unfold M2 at hp; omega) y) (cv_F h hc)⟩
  --> j : Fin 17;  hj : 10 ≤ ↑j;  x : Fin 17 → Space
  --> ⊢ wv (cv c) x = ∑ i with ↑i < 10, wv (cv c) (x ∘ ⇑(Equiv.swap i j))
  · obtain ⟨f, hf⟩ := spin_id x hj
    --> f : Fin 17 → ℕ → ℝ
    --> hf : ∀ (a : Fin 17 → ℕ), ∑ k, lw1 1 (a k) * DD f (update a k (lp1 1 (a k))) = DD (fx x) a - ∑ i with ↑i < 10, DD (fx (x ∘ ⇑(Equiv.swap i j))) a
    have := z 1 (cv_L h hc e (by simp)) f
    --> this : ∑ A, w A * ∑ k, lw1 1 (a A k) * DD f (update (a A) k (lp1 1 (a A k))) = 0
    simp only [hf] at this; simp only [mul_sub, sum_sub_distrib, mul_sum, sub_eq_zero] at this
    --> this : ∑ x_1, w x_1 * DD (fx x) (a x_1) = ∑ x_1, ∑ i with ↑i < 10, w x_1 * DD (fx (x ∘ ⇑(Equiv.swap i j))) (a x_1)
    simp only [r]; /-> ⊢ ∑ A, w A * DD (fx x) (a A) = ∑ x_1 with ↑x_1 < 10, ∑ A, w A * DD (fx (x ∘ ⇑(Equiv.swap x_1 j))) (a A) -/ rw [this, sum_comm]
  --> θ : ℝ;  x : Fin 17 → Space
  --> ⊢ wv (cv c) (rotateAboutZ θ ∘ x) + wv (cv c) (rotateAboutZ (-θ) ∘ x) = 2 * Real.cos (↑0 * θ) * wv (cv c) x
  have d (θ) : HasDerivAt (fun θ => wv (cv c) (aboutZ θ ∘ x)) 0 θ := by
    rw [← z 2 (cv_L h hc e (by simp)) (fx (aboutZ θ ∘ x))]; simp only [r]
    --> ⊢ HasDerivAt (fun θ => ∑ A, w A * DD (fx (aboutZ θ ∘ x)) (a A)) (∑ A, w A * ∑ k, lw1 2 (a A k) * DD (fx (aboutZ θ ∘ x)) (update (a A) k (lp1 2 (a A k)))) θ
    refine .fun_sum fun A _ => .const_mul _ ?_
    --> A : LS;  x✝ : A ∈ univ  ⊢ HasDerivAt (fun θ => DD (fx (aboutZ θ ∘ x)) (a A)) (∑ k, …) θ
    have k (i k) : HasDerivAt (fun θ => fx (aboutZ θ ∘ x) i (a A k)) (lw1 2 (a A k)*fx (aboutZ θ ∘ x) i (lp1 2 (a A k))) θ := by
      have := l A k; generalize a A k = p at *
      --> p : ℕ;  this : p < M2
      --> ⊢ HasDerivAt (fun θ => fx (aboutZ θ ∘ x) i p) (lw1 2 p * fx (aboutZ θ ∘ x) i (lp1 2 p)) θ
      have u : lp1 2 p%2 = p%2 := by simp [lp1]
      have v : lp1 2 p/2 = ub (p/2) := by simp [lp1]; /-> ⊢ (2 * ub (p / 2) + p % 2) / 2 = ub (p / 2) -/ omega
      simp only [fx, u, v]; split_ifs
      --> h✝ : ↑i < 10 ↔ p % 2 = 0
      --> ⊢ HasDerivAt (fun θ => ro (p / 2) ((aboutZ θ ∘ x) i)) (lw1 2 p * ro (ub (p / 2)) ((aboutZ θ ∘ x) i)) θ
      · exact ro_R e (by unfold M2 at this; omega) _ _
      --> h✝ : ¬(↑i < 10 ↔ p % 2 = 0)  ⊢ HasDerivAt (fun θ => 0) (lw1 2 p * 0) θ
      · simpa using hasDerivAt_const θ (0:ℝ)
    simp only [DD_c]; simp only [DD_e, mul_sum]; rw [sum_comm]
    --> ⊢ HasDerivAt (fun θ => ∑ σ, ↑↑(Equiv.Perm.sign σ) * ∏ k, fx (aboutZ θ ∘ x) (σ k) (a A k)) (∑ y, ∑ x_1, lw1 2 (a A x_1) * (↑↑(Equiv.Perm.sign y) * (fx (aboutZ θ ∘ x) (y x_1) (lp1 2 (a A x_1)) * ∏ j ∈ univ.erase x_1, fx (aboutZ θ ∘ x) (y j) (a A j)))) θ
    refine .fun_sum fun σ _ => ((HasDerivAt.fun_finsetProd fun j _ => k (σ j) j).const_mul _).congr_deriv ?_
    --> σ : Equiv.Perm (Fin 17);  x✝ : σ ∈ univ
    --> ⊢ ↑↑(Equiv.Perm.sign σ) * ∑ i, (∏ j ∈ univ.erase i, fx (aboutZ θ ∘ x) (σ j) (a A j)) • (lw1 2 (a A i) * fx (aboutZ θ ∘ x) (σ i) (lp1 2 (a A i))) = ∑ x_1, lw1 2 (a A x_1) * (↑↑(Equiv.Perm.sign σ) * (fx (aboutZ θ ∘ x) (σ x_1) (lp1 2 (a A x_1)) * ∏ j ∈ univ.erase x_1, fx (aboutZ θ ∘ x) (σ j) (a A j)))
    rw [mul_sum]; refine sum_congr rfl fun _ _ => ?_; rw [smul_eq_mul]; /-> x✝¹ : Fin 17;  x✝ : x✝¹ ∈ univ  ⊢ ↑↑(Equiv.Perm.sign σ) * ((∏ j ∈ univ.erase x✝¹, fx (aboutZ θ ∘ x) (σ j) (a A j)) * (lw1 2 (a A x✝¹) * fx (aboutZ θ ∘ x) (σ x✝¹) (lp1 2 (a A x✝¹)))) = lw1 2 (a A x✝¹) * (↑↑(Equiv.Perm.sign σ) * (fx (aboutZ θ ∘ x) (σ x✝¹) (lp1 2 (a A x✝¹)) * ∏ j ∈ univ.erase x✝¹, fx (aboutZ θ ∘ x) (σ j) (a A j))) -/ ring
  have k (θ) : wv (cv c) (rotateAboutZ θ ∘ x) = wv (cv c) x := (is_const_of_deriv_eq_zero (fun θ => (d θ).differentiableAt) (fun θ => (d θ).deriv) θ 0).trans (by
    --> ⊢ wv (cv c) (aboutZ 0 ∘ x) = wv (cv c) x
    congr 1; ext i k; /-> i : Fin 17;  k : Fin 3  ⊢ ((aboutZ 0 ∘ x) i).ofLp k = (x i).ofLp k -/ fin_cases k <;> simp [aboutZ])
  simp [k, two_mul]
def SU : Particles 17 := ⟨fun _ => 1, fun x => NRep/1.00002 + ∑ i, vU (x i) + ∑ i, ∑ j ∈ Iio i, GS unt uw ut ‖x i - x j‖, fun _ => True⟩
lemma SU_w : Weight SU.potential := by
  have := vU_s
  --> this : Slow vU
  exact Slow.weight (.add (by fun_prop) (.sum _ fun i _ => .sum _ fun j _ => (bd_GS ut_pos).sl (by fun_prop)))
lemma St_w : Weight states.potential := Weight.molecule (N := 17) (up := 10) (nuclei := nuclei)
lemma cmp (o : Orb.Facts) (p : Pw.Facts) {ψ} (hψ : Trial ψ) : form states ψ ψ ≤ 1.00002*form SU ψ ψ := by
  obtain ⟨F, hF⟩ := hψ.exists_approximates
  --> F : ℕ → Config 17 → ℝ;  hF : Approximates F ψ
  refine le_of_tendsto_of_tendsto' (hF.tendsto_form hF St_w) ((hF.tendsto_form hF SU_w).const_mul _) fun n => ?_
  --> n : ℕ  ⊢ form states (F n) (F n) ≤ 1.00002 * form SU (F n) (F n)
  have t := hF.test n; generalize F n = f at t
  --> f : Config 17 → ℝ;  t : Test f  ⊢ form states f f ≤ 1.00002 * form SU f f
  rw [form_self, form_self, energy_eq St_w t.trial, energy_eq SU_w t.trial]
  --> ⊢ ∑ i, (∫ (x : Config 17), gradSqOf i f x) / (2 * states.mass i) + ∫ (x : Fin 17 → Space), states.potential x * f x ^ 2 ≤ 1.00002 * (∑ i, (∫ (x : Config 17), gradSqOf i f x) / (2 * SU.mass i) + ∫ (x : Fin 17 → Space), SU.potential x * f x ^ 2)
  simp only [show ∀ i, states.mass i = 1 from fun _ => rfl, show ∀ i, SU.mass i = 1 from fun _ => rfl, ← sum_div]
  --> ⊢ (∑ i, ∫ (x : Config 17), gradSqOf i f x) / (2 * 1) + … ≤ 1.00002 * ((∑ i, ∫ (x : Config 17), gradSqOf i f x) / (2 * 1) + …)
  have a := St_w; have b := SU_w
  --> a : Weight states.potential;  b : Weight SU.potential
  have k : ∫ x, states.potential x*f x^2 ≤ 1.00002*(∫ x, SU.potential x*f x^2) + 0.00000014*∑ i, ∑ j ∈ Iio i, ∫ x, 1/‖x i - x j‖^2*f x^2 := by
    simp (disch := intros; fun_prop) only [← integral_finsetSum]
    --> ⊢ … ≤ … + 14e-8 * ∫ (a : Config 17), ∑ i, ∑ i_1 < i, 1 / ‖a i - a i_1‖ ^ 2 * f a ^ 2
    simp (disch := fun_prop) only [← integral_const_mul, ← integral_add]
    --> ⊢ … ≤ ∫ (a : Fin 17 → Space), 1.00002 * (SU.potential a * f a ^ 2) + 14e-8 * …
    refine integral_mono_ae (by fun_prop) (by fun_prop) ?_
    --> ⊢ (fun x => states.potential x * f x ^ 2) ≤ᵐ[volume] fun a => …
    filter_upwards [ae_distinct, ae_all_iff.2 fun i : Fin 17 => ae_particle (ae_all_iff.2 fun a => volume.ae_ne (ax (RR a))) i] with x hx hy
    --> x : Fin 17 → Space;  hx : ∀ (i j : Fin 17), i ≠ j → x i ≠ x j
    --> hy : ∀ (i : Fin 17) (i_1 : ℕ), x i ≠ ax (RR i_1)
    --> ⊢ states.potential x * f x ^ 2 ≤ 1.00002 * (SU.potential x * f x ^ 2) + 14e-8 * ∑ i, ∑ i_1 < i, 1 / ‖x i - x i_1‖ ^ 2 * f x ^ 2
    simp only [← sum_mul, ← mul_assoc, ← add_mul]; refine mul_le_mul_of_nonneg_right ?_ (sq_nonneg _)
    --> ⊢ states.potential x ≤ 1.00002 * SU.potential x + 14e-8 * ∑ i, ∑ i_1 < i, 1 / ‖x i - x i_1‖ ^ 2
    have u : ∑ i, ∑ j ∈ Iio i, 1/‖x i - x j‖ ≤ ∑ i, ∑ j ∈ Iio i, (1.00002*GS unt uw ut ‖x i - x j‖ + 0.00000014*(1/‖x i - x j‖^2)) := sum_le_sum fun i _ => sum_le_sum fun j hj => by
      --> i : Fin 17;  x✝ : i ∈ univ;  j : Fin 17;  hj : j ∈ Iio i
      --> ⊢ 1 / ‖x i - x j‖ ≤ 1.00002 * GS unt uw ut ‖x i - x j‖ + 14e-8 * (1 / ‖x i - x j‖ ^ 2)
      have := pw (o.1 0 one_pos) (by norm_num) (fun _ => abs_nonneg _) (norm_sub_pos_iff.2 (hx i j (mem_Iio.1 hj).ne'))
      --> this : 0 ≤ 14e-8 / ‖x i - x j‖ ^ 2 + -1 / ‖x i - x j‖ + GS unt (fun j => 1.00002 * uw j) ut ‖x i - x j‖
      simp only [GS, mul_assoc, ← mul_sum] at this ⊢; /-> this : 0 ≤ … + 1.00002 * ∑ i_1 ∈ range unt, uw i_1 * Real.exp (-ut i_1 * ‖x i - x j‖ ^ 2)  ⊢ 1 / ‖x i - x j‖ ≤ 1.00002 * ∑ j_1 ∈ range unt, uw j_1 * Real.exp (-ut j_1 * ‖x i - x j‖ ^ 2) + 14e-8 * (1 / ‖x i - x j‖ ^ 2) -/ linear_combination this
    have v : ∑ i, -∑ a ∈ range 4, ZZ a/‖x i - ax (RR a)‖ ≤ ∑ i, 1.00002*vU (x i) := sum_le_sum fun i _ => by
      --> i : Fin 17;  x✝ : i ∈ univ  ⊢ -∑ a ∈ range 4, ZZ a / ‖x i - ax (RR a)‖ ≤ 1.00002 * vU (x i)
      rw [vU, sum_product, mul_sum, ← sum_neg_distrib]; refine sum_le_sum fun a _ => ?_
      --> a : ℕ;  x✝ : a ∈ range 4
      --> ⊢ -(ZZ a / ‖x i - ax (RR a)‖) ≤ 1.00002 * ∑ y ∈ range gn, -ZZ (a, y).1 / 1.00002 * gc (a, y).2 * gs |gtd (a, y).2| (RR (a, y).1) (x i)
      have := mul_le_mul_of_nonneg_left (g_le p (norm_sub_pos_iff.2 (hy i a))) (show 0 ≤ ZZ a by unfold ZZ; /-> ⊢ 0 ≤ if a = 0 then 7 else if a = 1 then 6 else if a = 2 then 4 else 1 -/ split_ifs <;> norm_num)
      --> this : ZZ a * GS gn gc (fun j => |gtd j|) ‖x i - ax (RR a)‖ ≤ ZZ a * (1 / ‖x i - ax (RR a)‖)
      simp only [GS, gs, mul_assoc, ← mul_sum] at this ⊢; /-> this : ZZ a * ∑ x_1 ∈ range gn, gc x_1 * Real.exp (-|gtd x_1| * ‖x i - ax (RR a)‖ ^ 2) ≤ ZZ a * (1 / ‖x i - ax (RR a)‖)  ⊢ -(ZZ a / ‖x i - ax (RR a)‖) ≤ 1.00002 * (-ZZ a / 1.00002 * ∑ i_1 ∈ range gn, gc i_1 * Real.exp (-|gtd i_1| * ‖x i - ax (RR a)‖ ^ 2)) -/ linear_combination this
    change coulomb nuclei x + nuclearRepulsion nuclei ≤ _
    --> ⊢ coulomb nuclei x + nuclearRepulsion nuclei ≤ …
    simp only [coulomb, SU, nuc_sum, nrep, sum_sub_distrib, sum_add_distrib, sum_neg_distrib, ← mul_sum] at u v ⊢
    --> u : ∑ i, ∑ j < i, 1 / ‖x i - x j‖ ≤ 1.00002 * ∑ i, ∑ i_1 < i, GS unt uw ut ‖x i - x i_1‖ + 14e-8 * ∑ i, ∑ i_1 < i, 1 / ‖x i - x i_1‖ ^ 2
    --> v : -∑ x_1, ∑ a ∈ range 4, ZZ a / ‖x x_1 - ax (RR a)‖ ≤ 1.00002 * ∑ i, vU (x i)
    --> ⊢ ∑ x_1, ∑ j < x_1, 1 / ‖x x_1 - x j‖ - ∑ x_1, ∑ a ∈ range 4, ZZ a / ‖x x_1 - ax (RR a)‖ + NRep ≤ 1.00002 * (NRep / 1.00002 + ∑ i, vU (x i) + ∑ i, ∑ j < i, GS unt uw ut ‖x i - x j‖) + …
    linear_combination u + v
  have z (i) : 0 ≤ ∫ x, gradSqOf i f x := by unfold gradSqOf; /-> ⊢ 0 ≤ ∫ (x : Config 17), ∑ k, pd (unitOf i k) f x ^ 2 -/ positivity
  have y : ∑ i, ∑ j ∈ Iio i, ∫ x, 1/‖x i - x j‖^2*f x^2 ≤ ∑ i, 17*(4*∫ x, gradSqOf i f x) := sum_le_sum fun i _ =>
    (sum_le_sum fun j hj => hardy_pair t (mem_Iio.1 hj).ne').trans (by
      --> i : Fin 17;  x✝ : i ∈ univ
      --> ⊢ ∑ i_1 < i, 4 * ∫ (x : Config 17), gradSqOf i f x ≤ 17 * (4 * ∫ (x : Config 17), gradSqOf i f x)
      rw [sum_const, Fin.card_Iio, nsmul_eq_mul]; have := z i; gcongr; /-> this : 0 ≤ ∫ (x : Config 17), gradSqOf i f x  ⊢ ↑↑i ≤ 17 -/ exact_mod_cast i.2.le)
  simp only [← mul_sum] at y; /-> y : … ≤ 17 * (4 * ∑ i, ∫ (x : Config 17), gradSqOf i f x) -/ linarith [sum_nonneg (s := univ) fun i _ => z i]
theorem upper (b : Basu.Facts) (e : Eriu.Facts) (o : Orb.Facts) (p : Pw.Facts) (h : Det.Facts) : Regular states ∧ quantity < 1.00002*EU := by
  have SO : CI.SpinOrbitals M2 (· % 2) fun p => ro (p/2) := .interleave (φ := fun _ => ro) fun _ _ => ⟨fun _ _ => ro_t _, fun _ i _ j => ro_o b e i j⟩
  have T (c) : Trial (wv (cv c)) := trial_wave SO
  have El := elements_form (S := SU) (c := NRep/1.00002) (v := vU) (w := fun y z => GS unt uw ut ‖y-z‖) (fun _ => rfl)
    ⟨fun _ => rfl, fun _ _ => by rw [norm_sub_rev], vU_s.weight, fun _ _ _ => ((bd_GS ut_pos).sl (by fun_prop)).weight⟩
  --> El : Elements (form SU) (NRep / 1.00002) (form₁ vU) fun ρ σ => ∫ (y : Space) (z : Space), ρ y * σ z * GS unt uw ut ‖y - z‖
  have Q := (isL2Form_form SU_w).shift EU
  --> Q : IsForm Trial fun f g => form SU f g - EU * ∫ (x : Config 17), f x * g x
  have K {c d} (hc : c < nC) (hd : d < nC) : ec2 0 c d = 2*(form SU (wv (cv c)) (wv (cv d)) - EU*∫ x, wv (cv c) x*wv (cv d) x) := by
    have l {p} (hp : p ∈ range M2) : p/2 < uM := by simp [M2] at hp; /-> hp : p < 2 * uM -/ omega
    rw [ec2_eq h hc hd, wv, wv, element_wave El SO rfl (cv_s h hc) (cv_s h hd), overlap_wave SO rfl (cv_s h hc) (cv_s h hd), OB_a, CI.element]
    simp +contextual (disch := exact l ‹_›) only [ro_h b e, ro_g e]
    simp only [oc0, oh, og, if_true]; ring
  let u (a : ℕ) : Config 17 → ℝ := ∑ c ∈ range nC, (if cstate c = a then csc c else 0) • wv (cv c)
  have tu (a) : Trial (u a) := isSubspace_trial.sum (fun c _ => T c) _
  have ad (a) : Admits states.Allowed (u a) := by
    refine ((smoothable_pauli 10).and ((smoothable_spin 10).and ((smoothable_axial 0).and (smoothable_sign 1 (by simp [Fin.sum_univ_three]))))).admits (tu a)
      ⟨(isSubspace_pauli 10).sum (fun c _ => pauli_wave) _, ?_⟩
    --> ⊢ (∀ (j : Fin 17), 10 ≤ ↑j → ∀ (x : Config 17), u a x = ∑ i with ↑i < 10, u a (x ∘ ⇑(Equiv.swap i j))) ∧ (∀ (θ : ℝ) (x : Fin 17 → Space), u a (aboutZ θ ∘ x) + u a (aboutZ (-θ) ∘ x) = 2 * Real.cos (↑0 * θ) * u a x) ∧ ∀ (x : Fin 17 → Space), u a ((fun r => !₂[r.ofLp 0, -r.ofLp 1, r.ofLp 2]) ∘ x) = 1 * u a x
    exact IsSubspace.sum (D := PP) ⟨by simp [PP, PureSpin, HasAxialMomentum, HasSign], fun t _ _ => PP_lin t⟩ (fun c hc => wv_P e h (mem_range.1 hc)) _
  let R (a b : ℕ) := ∑ c ∈ range nC, if cstate c = a then crow c b else 0
  have U (a b) : form SU (u a) (u b) - EU*∫ x, u a x*u b x = (R a b + R b a)/2 := by
    have r (a b) : R a b = ∑ c ∈ range nC, ∑ d ∈ range nC, if cstate c = a ∧ cstate d = b ∧ d ≤ c then csc c*csc d*ec2 0 c d/(if d = c then 2 else 1) else 0 := by
      refine sum_congr rfl fun c hc => ?_
      --> c : ℕ;  hc : c ∈ range nC  ⊢ (if cstate c = a then crow c b else 0) = …
      by_cases z : cstate c = a
      swap; /-> z : ¬cstate c = a -/ simp [z]
      --> z : cstate c = a
      rw [if_pos z]; refine sum_congr rfl fun d hd => ?_
      --> d : ℕ;  hd : d ∈ range nC
      --> ⊢ (if cstate d = b ∧ d ≤ c then if ∑ s ∈ range unR, (shc c s - shc d s) ≤ 2 then csc c * csc d * ec2 0 c d / ↑(if d = c then 2 else 1) else 0 else 0) = …
      by_cases y : ∑ s ∈ range unR, (shc c s - shc d s) ≤ 2
      --> y : ∑ s ∈ range unR, (shc c s - shc d s) ≤ 2
      · simp [y, z]
      --> y : ¬∑ s ∈ range unR, (shc c s - shc d s) ≤ 2
      · simp [ec2_far h (mem_range.1 hc) (mem_range.1 hd) y]
    refine (Q.expand (fun c _ => T c) _ _).trans ?_
    --> ⊢ (∑ i ∈ range nC, ∑ j ∈ range nC, (if cstate i = a then csc i else 0) * (form SU (wv (cv i)) (wv (cv j)) - EU * ∫ (x : Config 17), wv (cv i) x * wv (cv j) x) * if cstate j = b then csc j else 0) = (R a b + R b a) / 2
    rw [r a, r b]; conv_rhs => enter [1, 2]; rw [sum_comm]
    --> ⊢ … = ((∑ c ∈ range nC, ∑ d ∈ range nC, if cstate c = a ∧ cstate d = b ∧ d ≤ c then csc c * csc d * ec2 0 c d / if d = c then 2 else 1 else 0) + ∑ y ∈ range nC, ∑ x ∈ range nC, if cstate x = b ∧ cstate y = a ∧ y ≤ x then csc x * csc y * ec2 0 x y / if y = x then 2 else 1 else 0) / 2
    simp only [← sum_add_distrib, sum_div]; refine sum_congr rfl fun c hc => sum_congr rfl fun d hd => ?_
    --> c : ℕ;  hc : c ∈ range nC;  d : ℕ;  hd : d ∈ range nC
    --> ⊢ ((if cstate c = a then csc c else 0) * (form SU (wv (cv c)) (wv (cv d)) - EU * ∫ (x : Config 17), wv (cv c) x * wv (cv d) x) * if cstate d = b then csc d else 0) = ((if cstate c = a ∧ cstate d = b ∧ d ≤ c then … else 0) + if cstate d = b ∧ cstate c = a ∧ c ≤ d then csc d * csc c * ec2 0 d c / if c = d then 2 else 1 else 0) / 2
    rw [mem_range] at hc hd
    --> hc : c < nC;  hd : d < nC
    rw [K hc hd, K hd hc, Q.symm _ _ (T d) (T c)]; generalize form SU _ _ - _ = z; clear * -; /-> z : ℝ  ⊢ ((if cstate c = a then csc c else 0) * z * if cstate d = b then csc d else 0) = ((if cstate c = a ∧ cstate d = b ∧ d ≤ c then csc c * csc d * (2 * z) / if d = c then 2 else 1 else 0) + if cstate d = b ∧ cstate c = a ∧ c ≤ d then csc d * csc c * (2 * z) / if c = d then 2 else 1 else 0) / 2 -/ grind (splits := 30)
  have P : psd 4 fun i j => 1.00002*EU*(∫ x, u i x*u j x) - form states (u i) (u j) - if i = j then 1.00002/1000000000 else 0 := by
    have a : psd 4 fun a b => -R a b - if a = b then 1/1000000000 else 0 := h.2.2.2.1
    have b := (((isL2Form_form SU_w).toIsForm.mul 1.00002).sub (isL2Form_form St_w).toIsForm).gram (n := 4) (fun f hf => sub_nonneg.2 (cmp o p hf)) fun i _ => tu i
    --> b : psd 4 fun i j => 1.00002 * form SU (u i) (u j) - form states (u i) (u j)
    refine psd_congr (psd_add (psd_mul (t := 1.00002/2) (by norm_num) (psd_add a (psd_transpose a))) b) fun i _ j _ => ?_
    --> i : ℕ;  x✝¹ : i < 4;  j : ℕ;  x✝ : j < 4
    --> ⊢ 1.00002 / 2 * ((-R i j - if i = j then 1 / 1000000000 else 0) + (-R j i - if j = i then 1 / 1000000000 else 0)) + (1.00002 * form SU (u i) (u j) - form states (u i) (u j)) = …
    simp only [eq_comm (a := j)]; /-> ⊢ 1.00002 / 2 * (… + (-R j i - if i = j then 1 / 1000000000 else 0)) + … = … -/ split_ifs <;> linear_combination 1.00002*U i j
  have pos : 0 < ∫ x, u 0 x^2 := by
    refine (integral_nonneg fun _ => sq_nonneg _).lt_of_ne' fun z => ?_
    --> z : ∫ (x : Config 17), u 0 x ^ 2 = 0  ⊢ False
    have t := tu 0
    --> t : Trial (u 0)
    have := ((t.continuous.fun_pow 2).ae_eq_iff_eq volume continuous_zero).1 ((integral_eq_zero_iff_of_nonneg (fun _ => sq_nonneg _) t.memLp.integrable_sq).1 z)
    --> this : (fun i => u 0 i ^ 2) = 0
    have z : u 0 = fun _ => 0 := funext fun x => by simpa using congrFun this x
    --> z : u 0 = fun x => 0
    have := P fun i => if i = 0 then 1 else 0
    --> this : 0 ≤ ∑ i ∈ range 4, ∑ j ∈ range 4, (if i = 0 then 1 else 0) * (fun i j => (1.00002 * EU * ∫ (x : Config 17), u i x * u j x) - form states (u i) (u j) - if i = j then 1.00002 / 1000000000 else 0) i j * if j = 0 then 1 else 0
    simp [z, form, pd] at this; /-> this : 1.00002 / 1000000000 ≤ 0 -/ norm_num at this
  have Rg : Regular states := (regular_molecule 17 10 nuclei).restrict (ad 0) pos fun t _ _ _ _ => PP_lin t
  exact ⟨Rg, (Rg.level_lt (k := 3) (fun i _ => ad i) (by norm_num) P).1⟩
lemma lev (R : Regular states) {L : ℝ} (z : L ≤ 0) (h : ∀ ψ, states.IsState ψ → L ≤ states.energy ψ) : L ≤ quantity :=
  Real.le_sInf (fun _ hE => (R.le_groundEnergy_iff_states.2 h).trans (MinMax.Spans.groundEnergy_le hE R)) z
end W
end
end

-- Module Main
def Main.Facts : Prop :=
  ((-(108.9581 : ℝ)) ≤ (Numerics.«LOW»)) ∧
  (((1.00002 : ℝ) * (Numerics.«EU»)) ≤ (-(107.1896 : ℝ))) ∧
  True
theorem Facts.Pw (h : _root_.Facts) : Pw.Facts :=
  ⟨h.1, trivial⟩
theorem Facts.Rad (h : _root_.Facts) : Rad.Facts := …  -- left out, as it's much like another proof
theorem Facts.Eril (h : _root_.Facts) : Eril.Facts := …  -- left out, as it's much like another proof
theorem Facts.One (h : _root_.Facts) : One.Facts := …  -- left out, as it's much like another proof
theorem Facts.Two (h : _root_.Facts) : Two.Facts := …  -- left out, as it's much like another proof
theorem Facts.Low (h : _root_.Facts) : Low.Facts :=
  ⟨h.2.2.2.2.2.2.2.2.2.2.2.2.2.2.2.2.2.2.2.2.2.1, h.2.2.2.2.2.2.2.2.2.2.2.2.2.2.2.2.2.2.2.2.2.2.1, h.2.2.2.2.2.2.2.2.2.2.2.2.2.2.2.2.2.2.2.2.2.2.2.1, h.2.2.2.2.2.2.2.2.2.2.2.2.2.2.2.2.2.2.2.2.2.2.2.2.1, h.2.2.2.2.2.2.2.2.2.2.2.2.2.2.2.2.2.2.2.2.2.2.2.2.2.1, h.2.2.2.2.2.2.2.2.2.2.2.2.2.2.2.2.2.2.2.2.2.2.2.2.2.2.1, trivial⟩
theorem Facts.Basu (h : _root_.Facts) : Basu.Facts :=
  ⟨h.2.2.2.2.2.2.2.2.2.2.2.2.2.2.2.2.2.2.2.2.2.2.2.2.2.2.2.1, h.2.2.2.2.2.2.2.2.2.2.2.2.2.2.2.2.2.2.2.2.2.2.2.2.2.2.2.2.1, h.2.2.2.2.2.2.2.2.2.2.2.2.2.2.2.2.2.2.2.2.2.2.2.2.2.2.2.2.2.1, trivial⟩
theorem Facts.Eriu (h : _root_.Facts) : Eriu.Facts :=
  ⟨h.2.2.2.2.2.2.2.2.2.2.2.2.2.2.2.2.2.2.2.2.2.2.2.2.2.2.2.2.2.2.1, h.2.2.2.2.2.2.2.2.2.2.2.2.2.2.2.2.2.2.2.2.2.2.2.2.2.2.2.2.2.2.2.1, h.2.2.2.2.2.2.2.2.2.2.2.2.2.2.2.2.2.2.2.2.2.2.2.2.2.2.2.2.2.2.2.2.1, h.2.2.2.2.2.2.2.2.2.2.2.2.2.2.2.2.2.2.2.2.2.2.2.2.2.2.2.2.2.2.2.2.2.1, h.2.2.2.2.2.2.2.2.2.2.2.2.2.2.2.2.2.2.2.2.2.2.2.2.2.2.2.2.2.2.2.2.2.2.1, trivial⟩
theorem Facts.Orb (h : _root_.Facts) : Orb.Facts :=
  ⟨h.2.2.2.2.2.2.2.2.2.2.2.2.2.2.2.2.2.2.2.2.2.2.2.2.2.2.2.2.2.2.2.2.2.2.2.1, trivial⟩
theorem Facts.Det (h : _root_.Facts) : Det.Facts := …  -- left out, as it's much like another proof
theorem Facts.Main (h : _root_.Facts) : Main.Facts :=
  ⟨h.2.2.2.2.2.2.2.2.2.2.2.2.2.2.2.2.2.2.2.2.2.2.2.2.2.2.2.2.2.2.2.2.2.2.2.2.2.2.2.2.1, h.2.2.2.2.2.2.2.2.2.2.2.2.2.2.2.2.2.2.2.2.2.2.2.2.2.2.2.2.2.2.2.2.2.2.2.2.2.2.2.2.2.1, trivial⟩
section
theorem main : Facts → Claim (-108.9581) ∧ ¬Claim (-107.1896) := fun h => by
  --> ⊢ Claim (-108.9581) ∧ ¬Claim (-107.1896)
  obtain ⟨R, u⟩ := W.upper h.Basu h.Eriu h.Orb h.Pw h.Det
  --> R : QM.Regular states;  u : quantity < 1.00002 * Numerics.EU
  have a := h.Main.1
  --> a : -108.9581 ≤ Numerics.LOW
  have b := h.Main.2.1
  --> b : 1.00002 * Numerics.EU ≤ -107.1896
  refine ⟨W.lev R (by norm_num) fun ψ s => le_trans a (W.lower h.Low h.One h.Rad h.Eril h.Two h.Pw ⟨s.1, s.2.1⟩ s.2.2.1.1 s.2.2.2), fun c => ?_⟩
  --> c : Claim (-107.1896)  ⊢ False
  unfold Claim at c
  --> c : -107.1896 ≤ quantity
  linarith
end
```
